# Energy of the cluster BeLiBH₄: bounds proved in Lean

## Problem

I want rigorous lower and upper bounds on the ground-state energy of the cluster BeLiBH₄, in hartree. It has 16 electrons, whose total spin is free. The Hamiltonian is the nonrelativistic Coulomb one, with fixed point nuclei, and the energy includes their repulsion. The Lean file below gives their positions in bohr.

## Result

The exact value is between -67.4555 and -49.0419. The bounds differ by 27% of the size of the lower one.

## The claim in Lean 4

```lean
import Mathlib

open MeasureTheory

abbrev Space := EuclideanSpace ℝ (Fin 3)

/-- `N` quantum particles: their masses, their potential energy, and a condition on their wave function. -/
structure Particles (N : ℕ) where
  mass : Fin N → ℝ
  potential : (Fin N → Space) → ℝ
  Allowed : ((Fin N → Space) → ℝ) → Prop

def Particles.IsState {N : ℕ} (S : Particles N) (ψ : (Fin N → Space) → ℝ) : Prop :=
  ContDiff ℝ (⊤ : ℕ∞) ψ ∧ HasCompactSupport ψ ∧ S.Allowed ψ ∧ ∫ x, ψ x ^ 2 = 1

noncomputable def kinetic {N : ℕ} (mass : Fin N → ℝ) (ψ : (Fin N → Space) → ℝ)
    (x : Fin N → Space) : ℝ :=
  ∑ i, ∑ k, fderiv ℝ ψ x (Pi.single i (EuclideanSpace.single k 1)) ^ 2 / (2 * mass i)

noncomputable def Particles.energy {N : ℕ} (S : Particles N) (ψ : (Fin N → Space) → ℝ) : ℝ :=
  ∫ x, (kinetic S.mass ψ x + S.potential x * ψ x ^ 2)

noncomputable def Particles.groundEnergy {N : ℕ} (S : Particles N) : ℝ :=
  sInf (S.energy '' {ψ | S.IsState ψ})

/-- The Pauli principle for electrons, of which the first `up` have spin up and the rest spin down. -/
def Pauli {N : ℕ} (up : ℕ) (ψ : (Fin N → Space) → ℝ) : Prop :=
  ∀ i j : Fin N, i ≠ j → (i.val < up ↔ j.val < up) → ∀ x, ψ (x ∘ Equiv.swap i j) = -ψ x

/-- The Coulomb energy of electrons at `x`, among nuclei given as (charge, position). -/
noncomputable def coulomb {N : ℕ} (nuclei : List (ℝ × Space)) (x : Fin N → Space) : ℝ :=
  ∑ i, ((∑ j ∈ Finset.Iio i, 1 / ‖x i - x j‖) - (nuclei.map fun n => n.1 / ‖x i - n.2‖).sum)

/-- The Coulomb repulsion of the nuclei, with each pair counted once. -/
noncomputable def nuclearRepulsion : List (ℝ × Space) → ℝ
  | [] => 0
  | n :: rest => (rest.map fun m => n.1 * m.1 / ‖n.2 - m.2‖).sum + nuclearRepulsion rest

/-- `N` electrons, `up` of them with spin up, among fixed nuclei. -/
noncomputable def molecule (N up : ℕ) (nuclei : List (ℝ × Space)) : Particles N where
  mass _ := 1
  potential x := coulomb nuclei x + nuclearRepulsion nuclei
  Allowed := Pauli up

/-- The same particles, with a further condition on their wave function. -/
def Particles.restrict {N : ℕ} (S : Particles N) (P : ((Fin N → Space) → ℝ) → Prop) : Particles N :=
  { S with Allowed := fun ψ => S.Allowed ψ ∧ P ψ }

/-- The same particles, with `V` added to their potential energy. -/
def Particles.perturb {N : ℕ} (S : Particles N) (V : (Fin N → Space) → ℝ) : Particles N :=
  { S with potential := fun x => S.potential x + V x }

/-- The energy levels, by the min-max principle. They are counted from 0, with multiplicity. -/
noncomputable def Particles.level {N : ℕ} (S : Particles N) (k : ℕ) : ℝ :=
  sInf {E | ∃ ψ : Fin (k + 1) → (Fin N → Space) → ℝ, ∀ c : Fin (k + 1) → ℝ, ∑ a, c a ^ 2 = 1 →
    S.IsState (∑ a, c a • ψ a) ∧ S.energy (∑ a, c a • ψ a) ≤ E}

noncomputable def mean {N : ℕ} (f ψ : (Fin N → Space) → ℝ) : ℝ :=
  ∫ x, f x * ψ x ^ 2

/-- The value of `A` in the ground state, or its least value if there are several: the lower limit of
`A ψ` as the energy of `ψ` tends to the lowest. -/
noncomputable def Particles.groundValue {N : ℕ} (S : Particles N) (A : ((Fin N → Space) → ℝ) → ℝ) : ℝ :=
  sSup {a | ∃ ε > 0, ∀ ψ, S.IsState ψ → S.energy ψ ≤ S.groundEnergy + ε → a ≤ A ψ}

noncomputable def nuclei : List (ℝ × Space) :=
  [(5, !₂[0.694, -1.176, 0]), (4, !₂[-1.963, 0.559, 0]), (3, !₂[2.537, 2.533, 0]),
   (1, !₂[2.568, -2.446, 0]), (1, !₂[-4.25, 1.64, 0]), (1, !₂[-0.775, -1.574, 1.818]),
   (1, !₂[-0.775, -1.574, -1.818])]

noncomputable def quantity : ℝ :=
  (molecule 16 8 nuclei).groundEnergy

def Claim (bound : ℝ) : Prop :=
  bound ≤ quantity
```

## Numerical facts

These assertions were checked in ball arithmetic. The proof assumes them, as the proposition `Facts` about exact real numbers, with their definitions in the namespace `Numerics`. A body of `...` stands for an array in the certificate.

```python
# Left out here: 62 repetitive lines, which define qm_gauss_derivative, qm_gauss_coefficient, qm_boys_down, qm_hermite_coulomb, qm_expansion, qm_product, qm_overlap, qm_slopes, qm_triple.

def ca(a: Nat, i: Nat) -> Real: ...
def cg(a: Nat, i: Nat) -> Real: ...
def cq(a: Nat, i: Nat) -> Real: ...
def RR(a: Nat, i: Nat) -> Real: ...
def ze(i: Nat) -> Real: ...
def bs(i: Nat) -> Real: ...
def bg(i: Nat) -> Real: ...
def cv(i: Nat) -> Real: ...
def cw(i: Nat) -> Real: ...
def ZZ(a: Nat) -> Real:
    return real(5) if a == 0 else real(4) if a == 1 else real(3) if a == 2 else real(1) if a == 3 else real(1) if a == 4 else real(1) if a == 5 else real(1) if a == 6 else real(0)
def XX(a: Nat, k: Nat) -> Real:
    return (real(0.694) if k == 0 else real(-1.176) if k == 1 else real(0)) if a == 0 else (real(-1.963) if k == 0 else real(0.559) if k == 1 else real(0)) if a == 1 else (real(2.537) if k == 0 else real(2.533) if k == 1 else real(0)) if a == 2 else (real(2.568) if k == 0 else real(-2.446) if k == 1 else real(0)) if a == 3 else (real(-4.25) if k == 0 else real(1.64) if k == 1 else real(0)) if a == 4 else (real(-0.775) if k == 0 else real(-1.574) if k == 1 else real(1.818)) if a == 5 else (real(-0.775) if k == 0 else real(-1.574) if k == 1 else real(-1.818)) if a == 6 else RR(a,k)
def JI(b: Real, z: Real) -> Real:
    return (1/(2*b)+z**2/b**2)*exp(z**2/b)/sqrt(b)*(sqrt(pi)/2-z/sqrt(b)*boys(0,(z/sqrt(b))**2))-z/(2*b**2)
enuc = sum(ZZ(a)*ZZ(b)/sqrt(sum((XX(a,k)-XX(b,k))**2 for k in range(3))) for a in range(7) for b in range(a))

def wa(i: Nat, j: Nat, k: Nat) -> Nat: ...
def wb(i: Nat, j: Nat, k: Nat) -> Nat: ...
ee = -1.08
def pl(k: Nat, i: Nat, l: Real, h: Real) -> Real:
    return (exp(-bs(i)*h**2) if k==0 else l*exp(-bs(i)*h**2) if k==1 else exp(-bg(i)*h)) if l<101 else 0
def pu(k: Nat, i: Nat, l: Real, h: Real) -> Real:
    return (exp(-bs(i)*l**2) if k==0 else h*exp(-bs(i)*l**2) if k==1 else exp(-bg(i)*l)) if l<101 else exp(-20)
def co(k: Nat, a: Nat, i: Nat) -> Real:
    return ca(a,i) if k==0 else -2*bs(i)*ca(a,i) if k==1 else cg(a,i) if k==2 else -bg(i)*cg(a,i)
def il(k: Nat, a: Nat, l: Real, h: Real) -> Real:
    return sum(min(co(k,a,i)*pl(k,i,l,h),co(k,a,i)*pu(k,i,l,h)) for i in range(8))
def iu(k: Nat, a: Nat, l: Real, h: Real) -> Real:
    return sum(max(co(k,a,i)*pl(k,i,l,h),co(k,a,i)*pu(k,i,l,h)) for i in range(8))
def nu(a: Nat, l: Real, h: Real) -> Real:
    return ze(a)*max(0,max(il(0,a,l,h),-iu(0,a,l,h)))**2+il(2,a,l,h)-ZZ(a)
def bd(k: Nat, a: Nat, l: Real, h: Real) -> Real:
    s=il(0,a,l,h)
    t=iu(0,a,l,h)
    d=il(1,a,l,h)
    e=iu(1,a,l,h)
    return (min(nu(a,l,h)*(1/max(h,0.000001) if l<101 else 0),nu(a,l,h)*(1/max(l,0.000001)))-ze(a)**2/8*max(s**2,t**2)-max(d**2,e**2)/2+il(3,a,l,h)/2) if k==0 else -max(s**2,t**2) if k==1 else il(2,a,l,h)-max(max(s*d,s*e),max(t*d,t*e)) if k==2 else min(min(s*d,s*e),min(t*d,t*e))-iu(2,a,l,h)
def bis(n: Nat, k: Nat, a: Nat, l: Real, h: Real) -> Real:
    return bd(k,a,l,h) if n==0 else min(bis(n-1,k,a,l,(l+h)/2),bis(n-1,k,a,(l+h)/2,h))
@table(32769)
def rho(i: Nat) -> Real:
    return (real(i)/1600)**2
@table(9,32768,4)
def t0(a: Nat, i: Nat, k: Nat) -> Real:
    return bis(0 if 4000<i else 2 if 2400<i or (2<a and a<7) else 5 if i<900 else 3,k,a,rho(i),rho(i+1))
@table(15,9,32768,4)
def tm(l: Nat, a: Nat, i: Nat, k: Nat) -> Real:
    return t0(a,i,k) if l==0 else min(tm(l-1,a,i,k),tm(l-1,a,min(i+2**(l-1),32767),k))
def sof(w: Real, r: Real) -> Real:
    return 2*(1/sqrt(w))/sqrt(pi)*boys(0,(1/sqrt(w))**2*r)
@table(64,6,32769)
def sk(w: Nat, j: Nat, i: Nat) -> Real:
    return 0 if 12000<i else sof(cw(w)+cv(j),rho(i)**2)
@table(64,9,32769)
def sc(w: Nat, a: Nat, i: Nat) -> Real:
    return sum(cq(a,j)*sk(w,j,i) for j in range(6))
@table(64)
def se(w: Nat) -> Real:
    return 1/sqrt(2*pi*cw(w))
def po(x: Nat) -> Real:
    return real(x)/4194304-128
@table(9,3)
def XT(a: Nat, k: Nat) -> Real:
    return XX(a,k)
def fl(n: Nat, i: Nat, x: Real) -> Nat:
    return i if n==0 else fl(n-1,i+2**(n-1) if po(i+2**(n-1))<x else i,x)
@table(9,3)
def XN(a: Nat, k: Nat) -> Nat:
    return fl(30,0,XX(a,k)+0.00000001)
def isq(n: Nat, b: Nat, i: Nat, x: Nat) -> Nat:
    return i if n==0 else isq(n-1,b//2,i+b if (i+b)*(i+b)<=x else i,x)
def df(x: Nat, y: Nat) -> Nat:
    return ((x-y)+(y-x))*((x-y)+(y-x))
def lg(n: Nat, x: Nat) -> Nat:
    return 0 if n==0 else 0 if x<2 else 1+lg(n-1,x//2)
def qr(a: Nat, i: Nat, j: Nat, l: Nat, k: Nat) -> Real:
    return min(tm(l,a,i,k),tm(l,a,j-2**l,k))
def wi(x: Nat, y: Nat, z: Nat) -> Nat:
    m=max(df(x,536870912),max(df(y,536870912),df(z,536870912)))
    return wa((x-503316480)*240//67108864,(y-503316480)*240//67108864,(z-503316480)*240//67108864) if m<2**50 else wb((x-402653184)//2097152,(y-402653184)//2097152,(z-402653184)//2097152) if m<2**54 else 62
def leaf(x: Nat, y: Nat, z: Nat, s: Nat) -> Nat:
    h=1.7321*(real(s)/4194304)
    w=wi(x,y,z)%64
    @table(9)
    def D(a: Nat) -> Nat:
        return isq(30,536870912,0,df(x,XN(a,0))+df(y,XN(a,1))+df(z,XN(a,2)))
    @table(9)
    def I(a: Nat) -> Nat:
        return isq(15,16384,0,(D(a)-(s*17321//10000+6))*625//1024)
    @table(9)
    def J(a: Nat) -> Nat:
        return isq(15,16384,0,(D(a)+s*17321//10000+6)*625//1024)+1
    @table(9)
    def L(a: Nat) -> Nat:
        return lg(14,J(a)-I(a))
    @table(3)
    def C(k: Nat) -> Real:
        return po(x if k==0 else y if k==1 else z)
    @table(9,3)
    def V(a: Nat, k: Nat) -> Real:
        return C(k)-XT(a,k)
    @table(9)
    def R(a: Nat) -> Real:
        return sqrt(sum(V(a,k)**2 for k in range(3)))
    @table(9,4)
    def Q(a: Nat, k: Nat) -> Real:
        return qr(a,I(a),J(a),L(a),k)
    @table(9)
    def M(a: Nat) -> Real:
        return (Q(a,2)-Q(a,3))/(rho(I(a))+rho(J(a)))
    H=1+sum(Q(a,1) for a in range(9))
    K=sqrt(sum(sum(M(a)*V(a,k) for a in range(9))**2 for k in range(3)))+abs(sum(M(a) for a in range(9)))*h+sum(max(max(M(a)*rho(I(a)),M(a)*rho(J(a)))-Q(a,2),-Q(a,3)-min(M(a)*rho(I(a)),M(a)*rho(J(a)))) for a in range(9))
    return 1 if 0<H and ee<=sum(Q(a,0) for a in range(9))-K**2/H/2+(sum(sc(w,a,J(a)) for a in range(9))-se(w)) and sum(0 if (I(a)==0 or rho(I(a))+h<=R(a)) and R(a)+h<rho(J(a)) and J(a)<=32768 and J(a)<=I(a)+2*2**L(a) else 1 for a in range(9))==0 else 0
def tree(n: Nat, x: Nat, y: Nat, z: Nat) -> Nat:
    return (1 if show(po(x))+show(po(y))+show(po(z))+rho(99999)>0 else 1) if n==0 else 0 if leaf(x+2**(n-1),y+2**(n-1),z+2**(n-1),2**(n-1))==1 else sum(tree(n-1,x+i*2**(n-1),y+j*2**(n-1),z+k*2**(n-1)) for i in range(2) for j in range(2) for k in range(2))
assert all(0.29<bs(i) and 0.29<bg(i) for i in range(8))
assert all(0<ze(a) and 0<=nu(a,0,0.000001) for a in range(9))
assert all(0<cw(i) for i in range(64))
assert all(0<cv(j) and 0<=cq(a,j) for a in range(9) for j in range(6))
fh=1+sum(bd(1,a,102,102) for a in range(9))
assert 0<fh and ee<=sum(bd(0,a,102,102) for a in range(9))-sum(max(-bd(2,a,102,102),-bd(3,a,102,102)) for a in range(9))**2/fh/2-se(63)
assert all(tree(23,i%128*8388608,i//128*8388608,k*8388608)==0 for i in range(16384) for k in range(128))

eJ=sum(cq(a,i)*sof(cv(i)+cv(j),sum((XX(a,k)-XX(b,k))**2 for k in range(3)))*cq(b,j) for a in range(9) for i in range(6) for b in range(9) for j in range(6))
eP=sum(3*ze(a)**5/(8*pi)*sum(ca(a,i)*ca(a,j)*(4*pi*JI(bs(i)+bs(j),ze(a))) for i in range(8) for j in range(8)) for a in range(9))
assert all(sqrt(sum(XX(a,k)**2 for k in range(3)))<=20 for a in range(9))
assert show(enuc-eJ/2-2*eP)<0

def nb() -> Nat: ...
def ba(i: Nat) -> Real: ...
def bx(i: Nat, k: Nat) -> Real: ...
def bc(i: Nat, k: Nat) -> Real: ...
NB=nb()
@table(NB,NB)
def uS(p: Nat, q: Nat) -> Real:
    return prod(qm_overlap(ba(p),bx(p,k),0,ba(q),bx(q,k),0) for k in range(3))
@table(NB,NB)
def uK(p: Nat, q: Nat) -> Real:
    return prod(exp(-(ba(p)*ba(q)/(ba(p)+ba(q)))*(bx(p,k)-bx(q,k))**2) for k in range(3))
@table(NB,NB,3)
def uC(p: Nat, q: Nat, k: Nat) -> Real:
    return (ba(p)*bx(p,k)+ba(q)*bx(q,k))/(ba(p)+ba(q))
@table(8,8)
def uW(i: Nat, j: Nat) -> Real:
    return sum(bc(j,p)*sum(uS(p,q)*bc(i,q) for q in range(NB)) for p in range(NB))-sum(uW(k,j)*uW(k,i)/uW(k,k) for k in range(i))
@table(8,NB)
def uU(i: Nat, p: Nat) -> Real:
    return (bc(i,p)-sum(uW(k,i)/sqrt(uW(k,k))*uU(k,p) for k in range(i)))/sqrt(uW(i,i))
@table(NB,NB)
def uP(p: Nat, q: Nat) -> Real:
    return sum(uU(i,p)*uU(i,q) for i in range(8))
def uH(p: Nat, q: Nat) -> Real:
    return sum(prod(qm_slopes(ba(p),bx(p,j),0,ba(q),bx(q,j),0) if j==k else qm_overlap(ba(p),bx(p,j),0,ba(q),bx(q,j),0) for j in range(3))/2 for k in range(3))-sum(ZZ(a)*(2*pi/(ba(p)+ba(q))*(uK(p,q)*boys(0,(ba(p)+ba(q))*sum((uC(p,q,k)-XX(a,k))**2 for k in range(3))))) for a in range(7))
def uG(p: Nat, q: Nat, r: Nat, s: Nat) -> Real:
    a=ba(p)+ba(q)
    b=ba(r)+ba(s)
    return 2*pi**2*sqrt(pi/(a+b))/(a*b)*(uK(p,q)*(uK(r,s)*boys(0,a*b/(a+b)*sum((uC(p,q,k)-uC(r,s,k))**2 for k in range(3)))))
def uw(p: Nat, q: Nat) -> Real:
    return 1/2 if p==q else 1
assert all(0<ba(p) for p in range(NB))
assert all(0<uW(i,i) for i in range(8))
uE=enuc+sum((uP(p,q)+uP(p,q))*uH(p,q) for p in range(NB) for q in range(NB))+sum(uw(p,q)*sum(uw(r,s)*((16*uP(p,q)*uP(r,s)-4*(uP(p,s)*uP(q,r)+uP(p,r)*uP(q,s)))*uG(p,q,r,s)) for r in range(NB) for s in range(r+1)) for p in range(NB) for q in range(p+1))/2

assert -67.4555<=16*ee+enuc-eJ/2-2*eP
assert uE< -49.0419
```

The certificate's arrays, by value or by size: ca: 9 × 8; cg: 9 × 8; cq: 9 × 6; ze = [4.5875659536564815, 3.630891653568977, 2.7415765678731607, 1.0, 1.0, 1.0, 1.0, 1.0, 1.0]; RR: 9 × 3; bs = [0.3, 0.57, 1.083, 2.0576999999999996, 3.909629999999999, 7.428296999999997, 14.113764299999996, 26.816152169999988]; bg = [0.3, 0.525, 0.91875, 1.6078124999999999, 2.813671875, 4.9239257812499995, 8.6168701171875, 15.079522705078125]; cv = [0.01, 0.06, 0.2, 0.6, 1.5, 4.0]; cw: 64; wa: 240 × 240 × 240; wb: 128 × 128 × 128; nb = 88; ba: 88; bx: 88 × 3; bc: 8 × 88.

The calls to `show` printed:

```text
[-50.16175814579216424622518 +/- 4.54e-15]
```

## Proof

Comments that start with `-->` or `/->` are Lean's own output: what is new in the first goal and its hypotheses before the next tactic, apart from very long entries. In them, … is a subterm that hasn't changed since that goal or hypothesis was last shown.

```lean
-- Left out here: 1280 repetitive declarations (Config, unit, unitOf, …, orbitals_of_gramSchmidt).
section
section
open QM Numerics Finset Real
noncomputable section
def RC (a:ℕ):Space := !₂[XX a 0,XX a 1,XX a 2]
lemma nuc_eq : nuclei=nucleiOf 7 ZZ XX := rfl
def sF (a:ℕ)(r:ℝ):=∑ i∈range 8,ca a i*exp (-bs i*r^2)
def dF (a:ℕ)(r:ℝ):=∑ i∈range 8,(-2*bs i*ca a i)*(r*exp (-bs i*r^2))
def gF (a:ℕ)(r:ℝ):=∑ i∈range 8,cg a i*exp (-bg i*r)
def pF (a:ℕ)(r:ℝ):=∑ i∈range 8,(-bg i*cg a i)*exp (-bg i*r)
def fF (a:ℕ)(r:ℝ):=(ze a*sF a r^2+gF a r-ZZ a)/r-ze a^2/8*sF a r^2-dF a r^2/2+pF a r/2
def mF (a:ℕ)(r:ℝ):=gF a r-sF a r*dF a r
def hF (x:Space):=1-∑ a∈range 9,sF a ‖x-RC a‖^2
def KF (x:Space):Space:=∑ a∈range 9,(mF a ‖x-RC a‖/‖x-RC a‖)•(x-RC a)
def LF (x:Space):=∑ a∈range 9,fF a ‖x-RC a‖-‖KF x‖^2/hF x/2
def oF (a:ℕ)(x:Space):=exp (-ze a*‖x-RC a‖)*sF a ‖x-RC a‖
open Filter Topology in
lemma JI_eq {b z:ℝ}(hb:0<b)(hz:0<z): ∫ r in Set.Ioi (0:ℝ),r^2*exp (-b*r^2-2*z*r)=JI b z := by
  let P (x:ℝ):=∫ t in (0:ℝ)..x,exp (-t^2)
  have hP x:HasDerivAt P (exp (-x^2)) x:=((by fun_prop:Continuous fun t:ℝ=>exp (-t^2)).integral_hasStrictDerivAt 0 x).hasDerivAt
  have hB x:P x=x*boys 0 (x^2):=by
    have h:=softCoulomb_eq_boys x 1
    --> h : softCoulomb x 1 = 2 * x / √π * boys 0 (x ^ 2 * 1 ^ 2)
    simp only [softCoulomb,one_pow,mul_one] at h
    apply mul_left_cancel₀ (by positivity:2/√π≠0)
    --> ⊢ 2 / √π * P x = 2 / √π * (x * boys 0 (x ^ 2))
    rw [h];/-> ⊢ 2 * x / √π * boys 0 (x ^ 2) = 2 / √π * (x * boys 0 (x ^ 2)) -/ ring
  obtain ⟨c,hc,rfl⟩:∃c,0<c∧b=c^2:=⟨√b,by positivity,(sq_sqrt hb.le).symm⟩
  --> ⊢ ∫ (r : ℝ) in Set.Ioi 0, r ^ 2 * rexp (-c ^ 2 * r ^ 2 - 2 * z * r) = JI (c ^ 2) z
  have t1:Tendsto (fun r=>P (c*r+z/c)) atTop (𝓝 (√π/2)):=by
    have h:=intervalIntegral_tendsto_integral_Ioi 0 (integrable_exp_neg_mul_sq one_pos).integrableOn (tendsto_atTop_add_const_right _ (z/c) (tendsto_id.const_mul_atTop hc))
    --> h : Tendsto (fun i => ∫ (x : ℝ) in 0..c * id i + z / c, rexp (-1 * x ^ 2)) atTop (𝓝 (∫ (x : ℝ) in Set.Ioi 0, rexp (-1 * x ^ 2) ∂volume))
    rw [integral_gaussian_Ioi] at h
    --> h : Tendsto (fun i => ∫ (x : ℝ) in 0..c * id i + z / c, rexp (-1 * x ^ 2)) atTop (𝓝 (√(π / 1) / 2))
    simpa [P] using h
  have t2 (n:ℕ):Tendsto (fun r:ℝ=>r^n*exp (-c^2*r^2-2*z*r)) atTop (𝓝 0):=by
    refine squeeze_zero' ?_ ?_ (tendsto_rpow_mul_exp_neg_mul_atTop_nhds_zero n (2*z) (by positivity)) <;> filter_upwards [eventually_ge_atTop 0] with r hr
    --> r : ℝ;  hr : 0 ≤ r  ⊢ 0 ≤ r ^ n * rexp (-c ^ 2 * r ^ 2 - 2 * z * r)
    · positivity
    --> r : ℝ;  hr : 0 ≤ r  ⊢ r ^ n * rexp (-c ^ 2 * r ^ 2 - 2 * z * r) ≤ r ^ ↑n * rexp (-(2 * z) * r)
    rw [rpow_natCast];gcongr;/-> ⊢ -c ^ 2 * r ^ 2 - 2 * z * r ≤ -(2 * z) * r -/ nlinarith [sq_nonneg (c*r)]
  rw [integral_Ioi_of_hasDerivAt_of_nonneg' (fun r _=>?_) (fun r _=>by positivity) ((((t2 1).const_mul (-1/(2*c^2))).add ((t2 0).const_mul (z/(2*c^4)))).add (t1.const_mul ((1/(2*c^2)+z^2/c^4)*exp (z^2/c^2)/c)))]
  --> ⊢ -1 / (2 * c ^ 2) * 0 + z / (2 * c ^ 4) * 0 + (1 / (2 * c ^ 2) + z ^ 2 / c ^ 4) * rexp (z ^ 2 / c ^ 2) / c * (√π / 2) - (-1 / (2 * c ^ 2) * (0 ^ 1 * rexp (-c ^ 2 * 0 ^ 2 - 2 * z * 0)) + z / (2 * c ^ 4) * (0 ^ 0 * rexp (-c ^ 2 * 0 ^ 2 - 2 * z * 0)) + (1 / (2 * c ^ 2) + z ^ 2 / c ^ 4) * rexp (z ^ 2 / c ^ 2) / c * P (c * 0 + z / c)) = JI (c ^ 2) z
  · simp [JI,hB,sqrt_sq hc.le];/-> ⊢ ((c ^ 2)⁻¹ * 2⁻¹ + z ^ 2 / c ^ 4) * rexp (z ^ 2 / c ^ 2) / c * (√π / 2) - (z / (2 * c ^ 4) + ((c ^ 2)⁻¹ * 2⁻¹ + z ^ 2 / c ^ 4) * rexp (z ^ 2 / c ^ 2) / c * (z / c * boys 0 ((z / c) ^ 2))) = ((c ^ 2)⁻¹ * 2⁻¹ + z ^ 2 / (c ^ 2) ^ 2) * rexp (z ^ 2 / c ^ 2) / c * (√π / 2 - z / c * boys 0 ((z / c) ^ 2)) - z / (2 * (c ^ 2) ^ 2) -/ ring
  --> r : ℝ;  x✝ : r ∈ Set.Ici 0
  --> ⊢ HasDerivAt (fun x => -1 / (2 * c ^ 2) * (x ^ 1 * rexp (-c ^ 2 * x ^ 2 - 2 * z * x)) + z / (2 * c ^ 4) * (x ^ 0 * rexp (-c ^ 2 * x ^ 2 - 2 * z * x)) + (1 / (2 * c ^ 2) + z ^ 2 / c ^ 4) * rexp (z ^ 2 / c ^ 2) / c * P (c * x + z / c)) (r ^ 2 * rexp (-c ^ 2 * r ^ 2 - 2 * z * r)) r
  have e:=(((hasDerivAt_pow 2 r).const_mul (-c^2)).fun_sub ((hasDerivAt_id' r).const_mul (2*z))).exp
  --> e : HasDerivAt (fun x => rexp (-c ^ 2 * x ^ 2 - 2 * z * x)) (rexp (-c ^ 2 * r ^ 2 - 2 * z * r) * (-c ^ 2 * (↑2 * r ^ (2 - 1)) - 2 * z * 1)) r
  refine (((((hasDerivAt_pow 1 r).mul e).const_mul _).add (((hasDerivAt_pow 0 r).mul e).const_mul _)).add (((hP _).comp r (((hasDerivAt_id' r).const_mul c).add_const (z/c))).const_mul _)).congr_deriv ?_
  --> ⊢ -1 / (2 * c ^ 2) * (↑1 * r ^ (1 - 1) * rexp (-c ^ 2 * r ^ 2 - 2 * z * r) + r ^ 1 * (rexp (-c ^ 2 * r ^ 2 - 2 * z * r) * (-c ^ 2 * (↑2 * r ^ (2 - 1)) - 2 * z * 1))) + z / (2 * c ^ 4) * (↑0 * r ^ (0 - 1) * rexp (-c ^ 2 * r ^ 2 - 2 * z * r) + r ^ 0 * (rexp (-c ^ 2 * r ^ 2 - 2 * z * r) * (-c ^ 2 * (↑2 * r ^ (2 - 1)) - 2 * z * 1))) + … * (rexp (-(c * r + z / c) ^ 2) * (c * 1)) = r ^ 2 * rexp (-c ^ 2 * r ^ 2 - 2 * z * r)
  rw [show -(c*r+z/c)^2=(-c^2*r^2-2*z*r)-z^2/c^2 by field_simp;ring,exp_sub _ (z^2/c^2)]
  --> ⊢ … + … * (rexp (-c ^ 2 * r ^ 2 - 2 * z * r) / rexp (z ^ 2 / c ^ 2) * (c * 1)) = …
  generalize exp (-c^2*r^2-2*z*r)=E
  --> E : ℝ
  --> ⊢ -1 / (2 * c ^ 2) * (↑1 * r ^ (1 - 1) * E + r ^ 1 * (E * …)) + z / (2 * c ^ 4) * (↑0 * r ^ (0 - 1) * E + r ^ 0 * (E * …)) + … * (E / rexp (z ^ 2 / c ^ 2) * (c * 1)) = r ^ 2 * E
  norm_num;field_simp;/-> ⊢ E * (-(c ^ 2 * (1 + 2 * r * (-(c ^ 2 * r) - z))) + 2 * z * (-(c ^ 2 * r) - z) + (c ^ 2 + 2 * z ^ 2)) = 2 * c ^ 4 * E * r ^ 2 -/ ring
lemma s_trial (hb:∀i<8,0<bs i)(a):Trial fun x:Space=>sF a ‖x-RC a‖:=by
  simp only [sF,sum_range_succ,sum_range_zero,zero_add]
  --> ⊢ Trial fun x => ca a 0 * rexp (-bs 0 * ‖x - RC a‖ ^ 2) + ca a 1 * rexp (-bs 1 * ‖x - RC a‖ ^ 2) + ca a 2 * rexp (-bs 2 * ‖x - RC a‖ ^ 2) + ca a 3 * rexp (-bs 3 * ‖x - RC a‖ ^ 2) + ca a 4 * rexp (-bs 4 * ‖x - RC a‖ ^ 2) + ca a 5 * rexp (-bs 5 * ‖x - RC a‖ ^ 2) + ca a 6 * rexp (-bs 6 * ‖x - RC a‖ ^ 2) + ca a 7 * rexp (-bs 7 * ‖x - RC a‖ ^ 2)
  fun_prop (disch:=exact hb _ (by norm_num))
lemma o_norm (hb:∀i<8,0<bs i)(a)(hz:0<ze a):∫ x,oF a x^2=∑ i∈range 8,∑ j∈range 8,ca a i*ca a j*(4*π*JI (bs i+bs j) (ze a)):=by
  simp only [oF,sF,mul_sum _ _ (exp _)]
  --> ⊢ ∫ (x : Space), (∑ i ∈ range 8, rexp (-ze a * ‖x - RC a‖) * (ca a i * rexp (-bs i * ‖x - RC a‖ ^ 2))) ^ 2 = …
  simp only [sq (Finset.sum _ _),sum_mul_sum]
  --> ⊢ ∫ (x : Space), ∑ i ∈ range 8, ∑ j ∈ range 8, … * (rexp (-ze a * ‖x - RC a‖) * (ca a j * rexp (-bs j * ‖x - RC a‖ ^ 2))) = …
  simp only [←sum_product']
  --> ⊢ ∫ (x : Space), ∑ x_1 ∈ range 8 ×ˢ range 8, rexp (-ze a * ‖x - RC a‖) * (ca a x_1.1 * rexp (-bs x_1.1 * ‖x - RC a‖ ^ 2)) * (rexp (-ze a * ‖x - RC a‖) * (ca a x_1.2 * rexp (-bs x_1.2 * ‖x - RC a‖ ^ 2))) = ∑ x ∈ range 8 ×ˢ range 8, ca a x.1 * ca a x.2 * (4 * π * JI (bs x.1 + bs x.2) (ze a))
  rw [integral_finset_sum]
  --> ⊢ ∑ i ∈ range 8 ×ˢ range 8, ∫ (a_1 : Space), rexp (-ze a * ‖a_1 - RC a‖) * (ca a i.1 * rexp (-bs i.1 * ‖a_1 - RC a‖ ^ 2)) * (rexp (-ze a * ‖a_1 - RC a‖) * (ca a i.2 * rexp (-bs i.2 * ‖a_1 - RC a‖ ^ 2))) = …
  all_goals first | refine sum_congr rfl ?_ | skip
  --> ⊢ ∀ x ∈ range 8 ×ˢ range 8, ∫ (a_2 : Space), rexp (-ze a * ‖a_2 - RC a‖) * (ca a x.1 * rexp (-bs x.1 * ‖a_2 - RC a‖ ^ 2)) * (rexp (-ze a * ‖a_2 - RC a‖) * (ca a x.2 * rexp (-bs x.2 * ‖a_2 - RC a‖ ^ 2))) = …
  all_goals
    rintro ⟨i,j⟩ h
    simp only [mem_product,mem_range] at h
    have h1:=hb i h.1
    have h2:=hb j h.2
    dsimp only
  swap
  --> i j : ℕ;  h : i < 8 ∧ j < 8;  h1 : 0 < bs i;  h2 : 0 < bs j
  --> ⊢ Integrable (fun x => rexp (-ze a * ‖x - RC a‖) * (ca a i * rexp (-bs i * ‖x - RC a‖ ^ 2)) * (rexp (-ze a * ‖x - RC a‖) * (ca a j * rexp (-bs j * ‖x - RC a‖ ^ 2)))) volume
  · apply Rapid.integrable;/-> ⊢ Rapid fun x => … -/ fun_prop (disch:=positivity)
  --> i j : ℕ;  h : i < 8 ∧ j < 8;  h1 : 0 < bs i;  h2 : 0 < bs j
  --> ⊢ ∫ (a_1 : Space), rexp (-ze a * ‖a_1 - RC a‖) * (ca a i * rexp (-bs i * ‖a_1 - RC a‖ ^ 2)) * (rexp (-ze a * ‖a_1 - RC a‖) * (ca a j * rexp (-bs j * ‖a_1 - RC a‖ ^ 2))) = ca a i * ca a j * (4 * π * JI (bs i + bs j) (ze a))
  have e (r:ℝ):exp (-ze a*r)*(ca a i*exp (-bs i*r^2))*(exp (-ze a*r)*(ca a j*exp (-bs j*r^2)))=ca a i*ca a j*exp (-(bs i+bs j)*r^2-2*ze a*r):=by
    rw [show -(bs i+bs j)*r^2-2*ze a*r= -ze a*r+ -ze a*r+ -bs i*r^2+ -bs j*r^2 by ring]
    --> ⊢ … = ca a i * ca a j * rexp (-ze a * r + -ze a * r + -bs i * r ^ 2 + -bs j * r ^ 2)
    simp only [exp_add];/-> ⊢ … = ca a i * ca a j * (rexp (-ze a * r) * rexp (-ze a * r) * rexp (-bs i * r ^ 2) * rexp (-bs j * r ^ 2)) -/ ring
  simp only [e]
  --> ⊢ ∫ (a_1 : Space), ca a i * ca a j * rexp (-(bs i + bs j) * ‖a_1 - RC a‖ ^ 2 - 2 * ze a * ‖a_1 - RC a‖) = …
  rw [integral_const_mul,integral_sub_right_eq_self (fun x:Space=>exp (-(bs i+bs j)*‖x‖^2-2*ze a*‖x‖)),integral_fun_norm_addHaar volume (fun r=>exp (-(bs i+bs j)*r^2-2*ze a*r)),←JI_eq (add_pos h1 h2) hz]
  --> ⊢ ca a i * ca a j * Module.finrank ℝ Space • volume.real (Metric.ball 0 1) • ∫ (y : ℝ) in Set.Ioi 0, y ^ (Module.finrank ℝ Space - 1) • rexp (-(bs i + bs j) * y ^ 2 - 2 * ze a * y) = ca a i * ca a j * (4 * π * ∫ (r : ℝ) in Set.Ioi 0, r ^ 2 * rexp (-(bs i + bs j) * r ^ 2 - 2 * ze a * r))
  congr 1
  --> ⊢ Module.finrank ℝ Space • volume.real (Metric.ball 0 1) • ∫ (y : ℝ) in Set.Ioi 0, y ^ (Module.finrank ℝ Space - 1) • rexp (-(bs i + bs j) * y ^ 2 - 2 * ze a * y) = 4 * π * ∫ (r : ℝ) in Set.Ioi 0, r ^ 2 * rexp (-(bs i + bs j) * r ^ 2 - 2 * ze a * r)
  simp [Measure.real,ENNReal.toReal_ofReal (by positivity:0≤π*4/3)];/-> ⊢ 3 * (π * 4 / 3 * ∫ (y : ℝ) in Set.Ioi 0, y ^ 2 * rexp ((-bs j + -bs i) * y ^ 2 - 2 * ze a * y)) = 4 * π * ∫ (y : ℝ) in Set.Ioi 0, y ^ 2 * rexp ((-bs j + -bs i) * y ^ 2 - 2 * ze a * y) -/ ring
lemma s_pd (a k)(x:Space)(h:x≠RC a):pd (unit k) (fun x=>sF a ‖x-RC a‖) x=dF a ‖x-RC a‖*((x-RC a) k/‖x-RC a‖):=by
  have d r:HasDerivAt (sF a) (dF a r) r:=HasDerivAt.fun_sum fun i _=>(((hasDerivAt_pow 2 r).const_mul (-bs i)).exp.const_mul (ca a i)).congr_deriv (by norm_num;/-> r : ℝ;  i : ℕ;  x✝ : i ∈ range 8  ⊢ ca a i * (rexp (-(bs i * r ^ 2)) * (bs i * (2 * r))) = 2 * bs i * ca a i * (r * rexp (-(bs i * r ^ 2))) -/ ring)
  rw [pd_comp (f:=fun x=>‖x-RC a‖) (d _) (DifferentiableAt.norm ℝ (by fun_prop) (sub_ne_zero.2 h)),pd_norm k h];/-> ⊢ dF a ‖x - RC a‖ * ((x.ofLp k - (RC a).ofLp k) / ‖x - RC a‖) = … -/ rfl
lemma one_centre (hb:∀i<8,0<bs i)(hg:∀i<8,0<bg i)(a)(hz:0<ze a){u:Space→ℝ}(hu:Test u):
 ∃ f:Space→ℝ,Integrable f∧ -(3*ze a^5/(8*π)*(∫ x,oF a x*u x)^2)≤∫ x,f x∂volume ∧ ∀x,x≠RC a→ f x=sF a ‖x-RC a‖^2*(gradSq u x/2)-(∑ k,(mF a ‖x-RC a‖/‖x-RC a‖*(x-RC a) k)*(pd (unit k) u x*u x))-(fF a ‖x-RC a‖+ZZ a/‖x-RC a‖)*u x^2:=by
  have sm:ContDiff ℝ (⊤:ℕ∞) fun x:Space=>sF a ‖x-RC a‖:=ContDiff.sum fun i _=>contDiff_const.mul (contDiff_const.mul ((contDiff_id.sub contDiff_const).norm_sq ℝ)).exp
  let v:=fun x=>sF a ‖x-RC a‖*u x
  have hv:Test v:=⟨sm.mul hu.1,hu.2.mul_left⟩
  have uu:Test fun x=>u x*u x:=⟨hu.1.mul hu.1,hu.2.mul_left⟩
  have W:=WeakDeriv.radial (g:=gF a) (g':=pF a) (RC a) Set.countable_empty (by unfold gF;/-> ⊢ ContinuousOn (fun r => ∑ i ∈ range 8, cg a i * rexp (-bg i * r)) (Set.Ioi 0) -/ fun_prop)
    (fun r _ _=>HasDerivAt.fun_sum fun i _=>(((hasDerivAt_id' r).const_mul (-bg i)).exp.const_mul (cg a i)).congr_deriv (by ring))
    (by simp only [gF,sum_range_succ,sum_range_zero,zero_add];/-> ⊢ Weight fun x => (cg a 0 * rexp (-bg 0 * ‖x - RC a‖) + cg a 1 * rexp (-bg 1 * ‖x - RC a‖) + cg a 2 * rexp (-bg 2 * ‖x - RC a‖) + cg a 3 * rexp (-bg 3 * ‖x - RC a‖) + cg a 4 * rexp (-bg 4 * ‖x - RC a‖) + cg a 5 * rexp (-bg 5 * ‖x - RC a‖) + cg a 6 * rexp (-bg 6 * ‖x - RC a‖) + cg a 7 * rexp (-bg 7 * ‖x - RC a‖)) / ‖x - RC a‖ -/ fun_prop (disch:=(apply le_of_lt;apply hg;norm_num)))
    (by simp only [pF,sum_range_succ,sum_range_zero,zero_add];/-> ⊢ Weight fun x => -bg 0 * cg a 0 * rexp (-bg 0 * ‖x - RC a‖) + -bg 1 * cg a 1 * rexp (-bg 1 * ‖x - RC a‖) + -bg 2 * cg a 2 * rexp (-bg 2 * ‖x - RC a‖) + -bg 3 * cg a 3 * rexp (-bg 3 * ‖x - RC a‖) + -bg 4 * cg a 4 * rexp (-bg 4 * ‖x - RC a‖) + -bg 5 * cg a 5 * rexp (-bg 5 * ‖x - RC a‖) + -bg 6 * cg a 6 * rexp (-bg 6 * ‖x - RC a‖) + -bg 7 * cg a 7 * rexp (-bg 7 * ‖x - RC a‖) -/ fun_prop (disch:=(apply le_of_lt;apply hg;norm_num)))
  --> W : ∀ (k : Fin 3), WeakDeriv (unit k) (fun x => gF a ‖x - RC a‖ / ‖x - RC a‖ * (x - RC a).ofLp k) fun x => gF a ‖x - RC a‖ / ‖x - RC a‖ + (pF a ‖x - RC a‖ - gF a ‖x - RC a‖ / ‖x - RC a‖) * ((x - RC a).ofLp k / ‖x - RC a‖) ^ 2
  have B {k F G}(h:WeakDeriv (unit k) F G){w:Space→ℝ}(hw:Test w):Integrable (fun x=>F x*pd (unit k) w x+G x*w x)∧∫ x,(F x*pd (unit k) w x+G x*w x)=0:=by
    have:=h.1;have:=h.2
    --> this✝ : Weight F;  this : Weight G
    refine ⟨by fun_prop,?_⟩
    --> ⊢ ∫ (x : Space), F x * pd (unit k) w x + G x * w x = 0
    rw [integral_add (by fun_prop) (by fun_prop),h.3 w hw];/-> ⊢ (-∫ (x : Space), G x * w x) + ∫ (a : Space), G a * w a = 0 -/ ring
  have i1:=integrable_finset_sum univ fun k _=>(B (W k) uu).1
  --> i1 : Integrable (fun a_1 => ∑ i, (gF a ‖a_1 - RC a‖ / ‖a_1 - RC a‖ * (a_1 - RC a).ofLp i * pd (unit i) (fun x => u x * u x) a_1 + (gF a ‖a_1 - RC a‖ / ‖a_1 - RC a‖ + (pF a ‖a_1 - RC a‖ - gF a ‖a_1 - RC a‖ / ‖a_1 - RC a‖) * ((a_1 - RC a).ofLp i / ‖a_1 - RC a‖) ^ 2) * (u a_1 * u a_1))) volume
  have i2:Integrable fun x=>∑ k,pd (unit k) v x*pd (unit k) v x/2+ -ze a/‖x-RC a‖*(v x*v x):=by clear_value v;fun_prop
  have i3:Integrable fun x=>ze a^2/8*v x^2:=by clear_value v;fun_prop
  refine ⟨_,(i2.add i3).sub (i1.div_const 2),?_,fun x hx=>?_⟩
  --> ⊢ … ≤ ∫ (x : Space), (((fun x => ∑ k, pd (unit k) v x * pd (unit k) v x / 2 + -ze a / ‖x - RC a‖ * (v x * v x)) + fun x => ze a ^ 2 / 8 * v x ^ 2) - fun x => (∑ i, (gF a ‖x - RC a‖ / ‖x - RC a‖ * (x - RC a).ofLp i * pd (unit i) (fun x => u x * u x) x + (gF a ‖x - RC a‖ / ‖x - RC a‖ + (pF a ‖x - RC a‖ - gF a ‖x - RC a‖ / ‖x - RC a‖) * ((x - RC a).ofLp i / ‖x - RC a‖) ^ 2) * (u x * u x))) / 2) x
  · rw [integral_sub' (i2.add i3) (i1.div_const 2),integral_add' i2 i3,integral_div,integral_finset_sum _ fun k _=>(B (W k) uu).1,sum_eq_zero fun k _=>(B (W k) uu).2,integral_const_mul]
    --> ⊢ … ≤ ((∫ (a_1 : Space), ∑ k, pd (unit k) v a_1 * pd (unit k) v a_1 / 2 + -ze a / ‖a_1 - RC a‖ * (v a_1 * v a_1)) + ze a ^ 2 / 8 * ∫ (a : Space), v a ^ 2) - 0 / 2
    have:=hydrogen_gap hz (RC a) hv
    --> this : (-ze a ^ 2 / 8 * ∫ (x : Space), v x ^ 2) - 3 * ze a ^ 5 / (8 * π) * (∫ (x : Space), rexp (-ze a * ‖x - RC a‖) * v x) ^ 2 ≤ form₁ (fun x => -ze a / ‖x - RC a‖) v v
    have e:∫ x,oF a x*u x=∫ x,exp (-ze a*‖x-RC a‖)*v x:=by simp only [oF,v,mul_assoc]
    rw [e];unfold form₁ at this;/-> this : … ≤ ∫ (x : Space), ∑ k, pd (unit k) v x * pd (unit k) v x / 2 + (fun x => -ze a / ‖x - RC a‖) x * (v x * v x)  ⊢ -(3 * ze a ^ 5 / (8 * π) * (∫ (x : Space), rexp (-ze a * ‖x - RC a‖) * v x) ^ 2) ≤ … -/ linarith
  --> x : Space;  hx : x ≠ RC a
  --> ⊢ (((fun x => ∑ k, pd (unit k) v x * pd (unit k) v x / 2 + -ze a / ‖x - RC a‖ * (v x * v x)) + fun x => ze a ^ 2 / 8 * v x ^ 2) - fun x => (∑ i, (gF a ‖x - RC a‖ / ‖x - RC a‖ * (x - RC a).ofLp i * pd (unit i) (fun x => u x * u x) x + (gF a ‖x - RC a‖ / ‖x - RC a‖ + (pF a ‖x - RC a‖ - gF a ‖x - RC a‖ / ‖x - RC a‖) * ((x - RC a).ofLp i / ‖x - RC a‖) ^ 2) * (u x * u x))) / 2) x = …
  have du:=hu.1.differentiable (by simp) x
  --> du : DifferentiableAt ℝ u x
  simp only [Pi.sub_apply,Pi.add_apply,v,pd_mul (sm.differentiable (by simp) x) du,pd_mul du du,s_pd a _ x hx,gradSq,fF,mF,Fin.sum_univ_three]
  have n:∑ k,((x-RC a) k/‖x-RC a‖)^2=1:=by
    simp only [div_pow,←sum_div,←EuclideanSpace.real_norm_sq_eq]
    --> ⊢ ‖x - RC a‖ ^ 2 / ‖x - RC a‖ ^ 2 = 1
    exact div_self (by simpa [sub_eq_zero] using hx)
  rw [Fin.sum_univ_three] at n
  --> n : ((x - RC a).ofLp 0 / ‖x - RC a‖) ^ 2 + ((x - RC a).ofLp 1 / ‖x - RC a‖) ^ 2 + ((x - RC a).ofLp 2 / ‖x - RC a‖) ^ 2 = 1
  --> ⊢ (long)
  linear_combination (dF a ‖x-RC a‖^2-pF a ‖x-RC a‖+gF a ‖x-RC a‖/‖x-RC a‖)*u x^2/2*n
lemma one_body (hb:∀i<8,0<bs i)(hg:∀i<8,0<bg i)(hz:∀a<9,0<ze a){u V:Space→ℝ}{e:ℝ}(hV:Weight V)
 (h:∀x,(∀a,x≠RC a)→0<hF x∧e≤LF x+V x+∑ a∈range 9,ZZ a/‖x-RC a‖)(hu:Test u):
 e*∫ x,u x^2≤form₁ V u u+∑ a∈range 9,3*ze a^5/(8*π)*(∫ x,oF a x*u x)^2:=by
  choose! f f1 f2 f3 using fun a (ha:a∈range 9)=>one_centre hb hg a (hz a (mem_range.1 ha)) hu
  --> f : ℕ → Space → ℝ;  f1 : ∀ a ∈ range 9, Integrable (f a) volume
  --> f2 : ∀ a ∈ range 9, -(3 * ze a ^ 5 / (8 * π) * (∫ (x : Space), oF a x * u x) ^ 2) ≤ ∫ (x : Space), f a x
  --> f3 : ∀ a ∈ range 9, ∀ (x : Space), x ≠ RC a → f a x = sF a ‖x - RC a‖ ^ 2 * (gradSq u x / 2) - ∑ k, mF a ‖x - RC a‖ / ‖x - RC a‖ * (x - RC a).ofLp k * (pd (unit k) u x * u x) - (fF a ‖x - RC a‖ + ZZ a / ‖x - RC a‖) * u x ^ 2
  have i1:=integrable_finset_sum _ f1
  --> i1 : Integrable (fun a => ∑ i ∈ range 9, f i a) volume
  have i2:Integrable fun x=>e*u x^2:=by fun_prop
  suffices t:∫ x,(∑ a∈range 9,f a x+e*u x^2)≤form₁ V u u by
    --> t : ∫ (x : Space), ∑ a ∈ range 9, f a x + e * u x ^ 2 ≤ form₁ V u u
    rw [integral_add i1 i2,integral_finset_sum _ f1,integral_const_mul] at t
    --> t : ∑ i ∈ range 9, ∫ (a : Space), f i a ∂volume + e * ∫ (a : Space), u a ^ 2 ∂volume ≤ form₁ V u u
    have:=sum_le_sum f2
    --> this : ∑ i ∈ range 9, -(3 * ze i ^ 5 / (8 * π) * (∫ (x : Space), oF i x * u x) ^ 2) ≤ ∑ i ∈ range 9, ∫ (x : Space), f i x
    rw [sum_neg_distrib] at this;/-> this : -∑ x ∈ range 9, 3 * ze x ^ 5 / (8 * π) * (∫ (x_1 : Space), oF x x_1 * u x_1) ^ 2 ≤ ∑ i ∈ range 9, ∫ (x : Space), f i x -/ linarith
  refine integral_mono_ae (i1.add i2) (by fun_prop) ?_
  --> ⊢ (fun x => ∑ a ∈ range 9, f a x + e * u x ^ 2) ≤ᵐ[volume] fun x => ∑ k, pd (unit k) u x * pd (unit k) u x / 2 + V x * (u x * u x)
  filter_upwards [ae_all_iff.2 fun a=>Measure.ae_ne volume (RC a)] with x hx
  --> x : Space;  hx : ∀ (i : ℕ), x ≠ RC i
  --> ⊢ ∑ a ∈ range 9, f a x + e * u x ^ 2 ≤ ∑ k, pd (unit k) u x * pd (unit k) u x / 2 + V x * (u x * u x)
  obtain ⟨p,q⟩:=h x hx
  --> p : 0 < hF x;  q : e ≤ LF x + V x + ∑ a ∈ range 9, ZZ a / ‖x - RC a‖
  rw [sum_congr rfl fun a ha=>f3 a ha x (hx a),sum_sub_distrib,sum_sub_distrib,sum_comm]
  --> ⊢ ∑ x_1 ∈ range 9, sF x_1 ‖x - RC x_1‖ ^ 2 * (gradSq u x / 2) - ∑ y, ∑ x_1 ∈ range 9, mF x_1 ‖x - RC x_1‖ / ‖x - RC x_1‖ * (x - RC x_1).ofLp y * (pd (unit y) u x * u x) - ∑ x_1 ∈ range 9, (fF x_1 ‖x - RC x_1‖ + ZZ x_1 / ‖x - RC x_1‖) * u x ^ 2 + e * u x ^ 2 ≤ …
  have k k:∑ a∈range 9,mF a ‖x-RC a‖/‖x-RC a‖*(x-RC a) k=KF x k:=by simp [KF]
  have s:∑ a∈range 9,sF a ‖x-RC a‖^2=1-hF x:=by simp [hF]
  simp only [←sum_mul,k,s,sum_add_distrib]
  --> ⊢ (1 - hF x) * (gradSq u x / 2) - ∑ x_1, (KF x).ofLp x_1 * (pd (unit x_1) u x * u x) - (∑ x_1 ∈ range 9, fF x_1 ‖x - RC x_1‖ + ∑ x_1 ∈ range 9, ZZ x_1 / ‖x - RC x_1‖) * u x ^ 2 + e * u x ^ 2 ≤ …
  have z (d K:ℝ):0≤hF x*d^2+2*K*d*u x+K^2/hF x*u x^2:=by
    have:0≤(hF x*d+K*u x)^2/hF x:=by positivity
    refine this.trans_eq ?_;field_simp;/-> ⊢ (hF x * d + K * u x) ^ 2 = hF x * d * (hF x * d + K * u x * 2) + K ^ 2 * u x ^ 2 -/ ring
  have:=mul_le_mul_of_nonneg_right q (sq_nonneg (u x))
  --> this : e * u x ^ 2 ≤ (LF x + V x + ∑ a ∈ range 9, ZZ a / ‖x - RC a‖) * u x ^ 2
  have y k:=z (pd (unit k) u x) (KF x k)
  --> y : ∀ (k : Fin 3), 0 ≤ hF x * pd (unit k) u x ^ 2 + 2 * (KF x).ofLp k * pd (unit k) u x * u x + (KF x).ofLp k ^ 2 / hF x * u x ^ 2
  simp only [LF,EuclideanSpace.real_norm_sq_eq,gradSq,Fin.sum_univ_three] at this ⊢
  --> this : e * u x ^ 2 ≤ (∑ a ∈ range 9, fF a ‖x - RC a‖ - ((KF x).ofLp 0 ^ 2 + (KF x).ofLp 1 ^ 2 + (KF x).ofLp 2 ^ 2) / hF x / 2 + V x + ∑ a ∈ range 9, ZZ a / ‖x - RC a‖) * u x ^ 2
  --> ⊢ (1 - hF x) * ((pd (unit 0) u x ^ 2 + pd (unit 1) u x ^ 2 + pd (unit 2) u x ^ 2) / 2) - ((KF x).ofLp 0 * (pd (unit 0) u x * u x) + (KF x).ofLp 1 * (pd (unit 1) u x * u x) + (KF x).ofLp 2 * (pd (unit 2) u x * u x)) - … + e * u x ^ 2 ≤ pd (unit 0) u x * pd (unit 0) u x / 2 + pd (unit 1) u x * pd (unit 1) u x / 2 + pd (unit 2) u x * pd (unit 2) u x / 2 + V x * (u x * u x)
  linear_combination this+y 0/2+y 1/2+y 2/2
end
end
end

-- Module Ce
def Ce.Facts : Prop :=
  (∀ «i» : ℕ, «i» < (8 : ℕ) → (((0.29 : ℝ) < (Numerics.«bs» «i»)) ∧ ((0.29 : ℝ) < (Numerics.«bg» «i»)))) ∧
  (∀ «a» : ℕ, «a» < (9 : ℕ) → (((0 : ℝ) < (Numerics.«ze» «a»)) ∧ ((0 : ℝ) ≤ (Numerics.«nu» «a» (0 : ℝ) (0.000001 : ℝ))))) ∧
  (∀ «i» : ℕ, «i» < (64 : ℕ) → ((0 : ℝ) < … (the rest restates the numerics in Lean)
section
section
open QM Numerics Finset Real
noncomputable section
lemma mb (c:ℝ){l x h:ℝ}(H:l≤ x∧x≤ h):min (c*l) (c*h)≤ c*x∧c*x≤ max (c*l) (c*h):=by
  rcases le_total 0 c with p|p
  --> p : 0 ≤ c
  · exact ⟨min_le_of_left_le (by nlinarith),le_max_of_le_right (by nlinarith)⟩
  --> p : c ≤ 0
  · exact ⟨min_le_of_right_le (by nlinarith),le_max_of_le_left (by nlinarith)⟩
lemma sqb {l x h:ℝ}(H:l≤ x∧x≤ h):x^2≤ max (l^2) (h^2):=by
  rcases le_total 0 x with p|p
  --> p : 0 ≤ x
  exacts [le_max_of_le_right (by nlinarith),le_max_of_le_left (by nlinarith)]
def prm (k i:ℕ)(r:ℝ):=if k=0 then exp (-bs i*r^2) else if k=1 then r*exp (-bs i*r^2) else exp (-bg i*r)
def Inn (l h r:ℝ):=0≤ l∧l≤ r∧(l<101→ r≤ h)
def qF (k a:ℕ)(r:ℝ):=if k=0 then fF a r else if k=1 then -sF a r^2 else if k=2 then mF a r else -mF a r
def SF (w:ℕ)(x:Space):=∑ a∈range 9,∑ j∈range 6,cq a j*softCoulomb (1/√(cw w+cv j)) ‖x-RC a‖-se w
def Good (x:Space):=0<hF x∧∃w<64,ee≤ LF x+SF w x
lemma rho0 (i):0≤ rho i:=sq_nonneg _
lemma rhom {i j}(h:i≤ j):rho i≤ rho j:=by unfold rho;/-> ⊢ (↑i / 1600) ^ 2 ≤ (↑j / 1600) ^ 2 -/ gcongr
lemma good_of {x:Space}{Q:ℕ→ ℕ→ ℝ}{K S:ℝ}{w}(hw:w<64)(q:∀k,∀a∈range 9,Q a k≤ qF k a ‖x-RC a‖)(k:‖KF x‖≤ K)(s:S≤ SF w x)(p:0<1+∑ a∈range 9,Q a 1)(e:ee≤ ∑ a∈range 9,Q a 0-K^2/(1+∑ a∈range 9,Q a 1)/2+S):Good x:=by
  have a:=sum_le_sum (q 0)
  --> a : ∑ i ∈ range 9, Q i 0 ≤ ∑ i ∈ range 9, qF 0 i ‖x - RC i‖
  have b:=sum_le_sum (q 1)
  --> b : ∑ i ∈ range 9, Q i 1 ≤ ∑ i ∈ range 9, qF 1 i ‖x - RC i‖
  simp [qF] at a b
  --> a : ∑ i ∈ range 9, Q i 0 ≤ ∑ i ∈ range 9, fF i ‖x - RC i‖
  --> b : ∑ i ∈ range 9, Q i 1 ≤ -∑ x_1 ∈ range 9, sF x_1 ‖x - RC x_1‖ ^ 2
  have c:1+∑ a∈range 9,Q a 1≤ hF x:=by unfold hF;/-> ⊢ 1 + ∑ a ∈ range 9, Q a 1 ≤ 1 - ∑ a ∈ range 9, sF a ‖x - RC a‖ ^ 2 -/ linarith
  have:‖KF x‖^2/hF x≤ K^2/(1+∑ a∈range 9,Q a 1):=by gcongr
  exact ⟨p.trans_le c,w,hw,by unfold LF;/-> ⊢ ee ≤ ∑ a ∈ range 9, fF a ‖x - RC a‖ - ‖KF x‖ ^ 2 / hF x / 2 + SF w x -/ linarith⟩
lemma ndir {v:Space}(h:0<‖v‖)(m:ℝ):‖(m/‖v‖)•v‖=|m|:=by
  rw [norm_smul,norm_div,norm_norm,div_mul_cancel₀ _ h.ne'];rfl
variable (F:Ce.Facts)
include F
lemma lin_b {l h r}(H:Inn l h r)(k a):il k a l h≤ ∑ i∈range 8,co k a i*prm k i r∧∑ i∈range 8,co k a i*prm k i r≤ iu k a l h:=by
  suffices t:∀i∈range 8,pl k i l h≤ prm k i r∧prm k i r≤ pu k i l h from ⟨sum_le_sum fun i hi=>(mb _ (t i hi)).1,sum_le_sum fun i hi=>(mb _ (t i hi)).2⟩
  --> ⊢ ∀ i ∈ range 8, pl k i l h ≤ prm k i r ∧ prm k i r ≤ pu k i l h
  intro i hi
  --> i : ℕ;  hi : i ∈ range 8
  obtain ⟨b,g⟩:=F.1 i (mem_range.1 hi)
  --> b : 0.29 < bs i;  g : 0.29 < bg i
  obtain ⟨h0,h1,h2⟩:=H
  --> h0 : 0 ≤ l;  h1 : l ≤ r;  h2 : l < 101 → r ≤ h
  have r0:=h0.trans h1
  --> r0 : 0 ≤ r
  have:0<bs i:=by linarith
  have:0<bg i:=by linarith
  unfold pl pu prm
  by_cases c:l<101 <;> simp only [c,if_true,if_false,neg_mul]
  --> c : l < 101  ⊢ (long)
  · have h3:=h2 c
    --> h3 : r ≤ h  ⊢ (long)
    have:=r0.trans h3
    --> this : 0 ≤ h  ⊢ (long)
    split_ifs <;> constructor <;> gcongr
  --> c : ¬l < 101
  --> ⊢ (0 ≤ if k = 0 then rexp (-(bs i * r ^ 2)) else if k = 1 then r * rexp (-(bs i * r ^ 2)) else rexp (-(bg i * r))) ∧ (if k = 0 then rexp (-(bs i * r ^ 2)) else if k = 1 then r * rexp (-(bs i * r ^ 2)) else rexp (-(bg i * r))) ≤ rexp (-20)
  have:101≤ r:=by linarith
  have:21≤ bs i*r:=by nlinarith
  split_ifs <;> refine ⟨by positivity,?_⟩
  --> h✝ : k = 0  ⊢ rexp (-(bs i * r ^ 2)) ≤ rexp (-20)
  · apply exp_le_exp.2;/-> ⊢ -(bs i * r ^ 2) ≤ -20 -/ nlinarith
  --> h✝¹ : ¬k = 0;  h✝ : k = 1  ⊢ r * rexp (-(bs i * r ^ 2)) ≤ rexp (-20)
  · calc _≤ exp r*exp (-(bs i*r^2)):=by gcongr;/-> ⊢ r ≤ rexp r -/ linarith [add_one_le_exp r]
      _≤ _:=by rw [←exp_add,exp_le_exp];/-> ⊢ r + -(bs i * r ^ 2) ≤ -20 -/ nlinarith
  --> h✝¹ : ¬k = 0;  h✝ : ¬k = 1  ⊢ rexp (-(bg i * r)) ≤ rexp (-20)
  · apply exp_le_exp.2;/-> ⊢ -(bg i * r) ≤ -20 -/ nlinarith
lemma nu_b {l h r a}(H:Inn l h r)(ha:a<9):nu a l h≤ ze a*sF a r^2+gF a r-ZZ a:=by
  have s:_≤ sF a r∧sF a r≤ _:=lin_b F H 0 a
  --> s : il 0 a l h ≤ sF a r ∧ sF a r ≤ iu 0 a l h
  have g:_≤ gF a r:=(lin_b F H 2 a).1
  --> g : il 2 a l h ≤ gF a r
  have:=(F.2.1 a ha).1
  --> this : 0 < ze a
  have:max 0 (max (il 0 a l h) (-iu 0 a l h))≤ |sF a r|:=max_le (abs_nonneg _) (max_le_max s.1 (neg_le_neg s.2))
  rw [nu,←sq_abs (sF a r)];/-> ⊢ ze a * max 0 (max (il 0 a l h) (-iu 0 a l h)) ^ 2 + il 2 a l h - ZZ a ≤ ze a * |sF a r| ^ 2 + gF a r - ZZ a -/ gcongr
lemma bd_b {l h r a}(H:Inn l h r)(ha:a<9)(hr:0<r)(k):bd k a l h≤ qF k a r:=by
  have s:_≤ sF a r∧sF a r≤ _:=lin_b F H 0 a
  --> s : il 0 a l h ≤ sF a r ∧ sF a r ≤ iu 0 a l h
  have d:_≤ dF a r∧dF a r≤ _:=lin_b F H 1 a
  --> d : il 1 a l h ≤ dF a r ∧ dF a r ≤ iu 1 a l h
  have g:_≤ gF a r∧gF a r≤ _:=lin_b F H 2 a
  --> g : il 2 a l h ≤ gF a r ∧ gF a r ≤ iu 2 a l h
  have p:_≤ pF a r:=(lin_b F H 3 a).1
  --> p : il 3 a l h ≤ pF a r
  have m:=mb (dF a r) s
  --> m : min (dF a r * il 0 a l h) (dF a r * iu 0 a l h) ≤ dF a r * sF a r ∧ dF a r * sF a r ≤ max (dF a r * il 0 a l h) (dF a r * iu 0 a l h)
  simp only [mul_comm (dF a r)] at m
  --> m : min (il 0 a l h * dF a r) (iu 0 a l h * dF a r) ≤ sF a r * dF a r ∧ sF a r * dF a r ≤ max (il 0 a l h * dF a r) (iu 0 a l h * dF a r)
  have m1:=(min_le_min (mb _ d).1 (mb _ d).1).trans m.1
  --> m1 : min (min (il 0 a l h * il 1 a l h) (il 0 a l h * iu 1 a l h)) (min (iu 0 a l h * il 1 a l h) (iu 0 a l h * iu 1 a l h)) ≤ sF a r * dF a r
  have m2:=m.2.trans (max_le_max (mb _ d).2 (mb _ d).2)
  --> m2 : sF a r * dF a r ≤ max (max (il 0 a l h * il 1 a l h) (il 0 a l h * iu 1 a l h)) (max (iu 0 a l h * il 1 a l h) (iu 0 a l h * iu 1 a l h))
  have i:(if l<101 then 1/max h 0.000001 else 0)≤ 1/max r 0.000001∧1/max r 0.000001≤ 1/max l 0.000001:=by
    constructor
    --> ⊢ (if l < 101 then 1 / max h 1e-6 else 0) ≤ 1 / max r 1e-6
    · split_ifs with c
      --> c : l < 101  ⊢ 1 / max h 1e-6 ≤ 1 / max r 1e-6
      · have:=H.2.2 c;/-> this : r ≤ h -/ gcongr
      --> c : ¬l < 101  ⊢ 0 ≤ 1 / max r 1e-6
      · positivity
    --> ⊢ 1 / max r 1e-6 ≤ 1 / max l 1e-6
    · have:=H.2.1;/-> this : l ≤ r -/ gcongr
  have j:nu a l h*(1/max r 0.000001)≤ (ze a*sF a r^2+gF a r-ZZ a)/r:=by
    rw [mul_one_div]
    --> ⊢ nu a l h / max r 1e-6 ≤ (ze a * sF a r ^ 2 + gF a r - ZZ a) / r
    refine (div_le_div_of_nonneg_right (nu_b F H ha) (by positivity)).trans ?_
    --> ⊢ (ze a * sF a r ^ 2 + gF a r - ZZ a) / max r 1e-6 ≤ (ze a * sF a r ^ 2 + gF a r - ZZ a) / r
    rcases le_total r 0.000001 with c|c
    --> c : r ≤ 1e-6
    · exact div_le_div_of_nonneg_left ((F.2.1 a ha).2.trans (nu_b F ⟨le_rfl,hr.le,fun _=>c⟩ ha)) hr (le_max_left _ _)
    --> c : 1e-6 ≤ r
    · rw [max_eq_left c]
  have n:=(mb _ i).1.trans j
  --> n : min (nu a l h * if l < 101 then 1 / max h 1e-6 else 0) (nu a l h * (1 / max l 1e-6)) ≤ (ze a * sF a r ^ 2 + gF a r - ZZ a) / r
  simp only [bd,qF,mF,fF]
  generalize (if l<101 then 1/max h 0.000001 else 0)=T at n ⊢
  --> T : ℝ;  n : min (nu a l h * T) (nu a l h * (1 / max l 1e-6)) ≤ (ze a * sF a r ^ 2 + gF a r - ZZ a) / r
  --> ⊢ (long)
  split_ifs <;> linarith [sqb s,sqb d,mul_le_mul_of_nonneg_left (sqb s) (sq_nonneg (ze a)),g.1,g.2]
lemma bis_b {r:ℝ}{a}(ha:a<9)(hr:0<r)(k n):∀l h,0≤ l→ l≤ r→ r≤ h→ bis n k a l h≤ qF k a r:=by
  induction n with
  --> ⊢ ∀ (l h : ℝ), 0 ≤ l → l ≤ r → r ≤ h → bis 0 k a l h ≤ qF k a r
  | zero=>intro l h x y z;rw [bis];/-> l h : ℝ;  x : 0 ≤ l;  y : l ≤ r;  z : r ≤ h  ⊢ (if 0 = 0 then bd k a l h else min (bis (0 - 1) k a l ((l + h) / 2)) (bis (0 - 1) k a ((l + h) / 2) h)) ≤ qF k a r -/ exact bd_b F ⟨x,y,fun _=>z⟩ ha hr k
  | succ n ih=>
    --> ih : ∀ (l h : ℝ), 0 ≤ l → l ≤ r → r ≤ h → bis n k a l h ≤ qF k a r
    --> ⊢ ∀ (l h : ℝ), 0 ≤ l → l ≤ r → r ≤ h → bis (n + 1) k a l h ≤ qF k a r
    intro l h x y z;rw [bis,if_neg (by omega)]
    --> l h : ℝ;  x : 0 ≤ l;  y : l ≤ r;  z : r ≤ h
    --> ⊢ min (bis (n + 1 - 1) k a l ((l + h) / 2)) (bis (n + 1 - 1) k a ((l + h) / 2) h) ≤ qF k a r
    rcases le_total r ((l+h)/2) with c|c
    --> c : r ≤ (l + h) / 2
    exacts [min_le_of_left_le (ih _ _ x y c),min_le_of_right_le (ih _ _ (by linarith) c z)]
omit F in
lemma tm_b (a k m)(hm:m<32768)(l):∀i,i≤ m→ m< i+2^l→ tm l a i k≤ t0 a m k:=by
  induction l with
  --> ⊢ ∀ i ≤ m, m < i + 2 ^ 0 → tm 0 a i k ≤ t0 a m k
  | zero=>intro i x y;rw [tm,show i=m by omega];/-> i : ℕ;  x : i ≤ m;  y : m < i + 2 ^ 0  ⊢ (if 0 = 0 then t0 a m k else min (tm (0 - 1) a m k) (tm (0 - 1) a (min (m + 2 ^ (0 - 1)) 32767) k)) ≤ t0 a m k -/ simp
  | succ n ih=>
    --> n : ℕ;  ih : ∀ i ≤ m, m < i + 2 ^ n → tm n a i k ≤ t0 a m k
    --> ⊢ ∀ i ≤ m, m < i + 2 ^ (n + 1) → tm (n + 1) a i k ≤ t0 a m k
    intro i x y;rw [tm,if_neg (by omega),Nat.add_sub_cancel]
    --> i : ℕ;  x : i ≤ m;  y : m < i + 2 ^ (n + 1)
    --> ⊢ min (tm n a i k) (tm n a (min (i + 2 ^ n) 32767) k) ≤ t0 a m k
    by_cases c:m< i+2^n
    --> c : m < i + 2 ^ n
    exacts [min_le_of_left_le (ih _ x c),min_le_of_right_le (ih _ (by omega) (by omega))]
lemma qr_b {r:ℝ}{a i j l}(ha:a<9)(hr:0<r)(x:rho i≤ r∧r<rho j)(y:j≤ 32768∧j≤ i+2*2^l)(k):qr a i j l k≤ qF k a r:=by
  have e:∀j,r<rho j→ ∃m,i≤ m∧m<j∧rho m≤ r∧r≤ rho (m+1):=by
    intro j;induction j with
    --> ⊢ r < rho 0 → ∃ m, i ≤ m ∧ m < 0 ∧ rho m ≤ r ∧ r ≤ rho (m + 1)
    | zero=>intro h;simp [rho] at h;/-> h : r < 0 -/ linarith
    | succ j ih=>
      --> x : rho i ≤ r ∧ r < rho j✝;  y : j✝ ≤ 32768 ∧ j✝ ≤ i + 2 * 2 ^ l
      --> ih : r < rho j → ∃ m, i ≤ m ∧ m < j ∧ rho m ≤ r ∧ r ≤ rho (m + 1)
      --> ⊢ r < rho (j + 1) → ∃ m, i ≤ m ∧ m < j + 1 ∧ rho m ≤ r ∧ r ≤ rho (m + 1)
      intro h
      --> h : r < rho (j + 1)
      rcases lt_or_ge r (rho j) with c|c
      --> c : r < rho j
      · obtain ⟨m,p,q,s⟩:=ih c;/-> m : ℕ;  p : i ≤ m;  q : m < j;  s : rho m ≤ r ∧ r ≤ rho (m + 1) -/ exact ⟨m,p,by omega,s⟩
      --> c : rho j ≤ r
      · exact ⟨j,by by_contra n;linarith [rhom (by omega:j+1≤ i)],by omega,c,h.le⟩
  obtain ⟨m,p,q,s,t⟩:=e j x.2
  --> m : ℕ;  p : i ≤ m;  q : m < j;  s : rho m ≤ r;  t : r ≤ rho (m + 1)
  refine le_trans (b:=t0 a m k) ?_ (bis_b F ha hr k _ _ _ (rho0 _) s t)
  --> ⊢ qr a i j l k ≤ t0 a m k
  by_cases c:m< i+2^l
  --> c : m < i + 2 ^ l
  exacts [min_le_of_left_le (tm_b _ _ _ (by omega) _ _ p c),min_le_of_right_le (tm_b _ _ _ (by omega) _ _ (by omega) (by omega))]
lemma leaf_b {x y z s}{p:Space}(hp:∀a,0<‖p-RC a‖)(hd:‖p-!₂[po x,po y,po z]‖≤ 1.7321*((s:ℕ)/4194304:ℝ)):leaf x y z s=1→ Good p:=by
  delta leaf
  beta_reduce
  extract_lets h w D I J L C V R Q M H K
  --> h : ℝ;  w : ℕ;  D I J L : ℕ → ℕ;  C : ℕ → ℝ;  V : ℕ → ℕ → ℝ;  R : ℕ → ℝ;  Q : ℕ → ℕ → ℝ;  M : ℕ → ℝ
  --> H K : ℝ
  --> ⊢ (if 0 < H ∧ ee ≤ ∑ a ∈ range 9, Q a 0 - K ^ 2 / H / 2 + (∑ a ∈ range 9, sc w a (J a) - se w) ∧ (∑ a ∈ range 9, if (I a = 0 ∨ rho (I a) + h ≤ R a) ∧ R a + h < rho (J a) ∧ J a ≤ 32768 ∧ J a ≤ I a + 2 * 2 ^ L a then 0 else 1) = 0 then 1 else 0) = 1 → Good p
  intro t
  --> t : (if 0 < H ∧ ee ≤ ∑ a ∈ range 9, Q a 0 - K ^ 2 / H / 2 + (∑ a ∈ range 9, sc w a (J a) - se w) ∧ (∑ a ∈ range 9, if (I a = 0 ∨ rho (I a) + h ≤ R a) ∧ R a + h < rho (J a) ∧ J a ≤ 32768 ∧ J a ≤ I a + 2 * 2 ^ L a then 0 else 1) = 0 then 1 else 0) = 1
  obtain ⟨t1,t2,t3⟩:=(Ne.ite_eq_left_iff one_ne_zero).1 t
  --> t1 : 0 < H;  t2 : ee ≤ ∑ a ∈ range 9, Q a 0 - K ^ 2 / H / 2 + (∑ a ∈ range 9, sc w a (J a) - se w)
  --> t3 : (∑ a ∈ range 9, if (I a = 0 ∨ rho (I a) + h ≤ R a) ∧ R a + h < rho (J a) ∧ J a ≤ 32768 ∧ J a ≤ I a + 2 * 2 ^ L a then 0 else 1) = 0
  clear t
  set c:Space:=!₂[po x,po y,po z] with hc
  change _≤ h at hd
  --> hd : ‖p - c‖ ≤ h
  have t a ha:=(Ne.ite_eq_left_iff zero_ne_one).1 (sum_eq_zero_iff.1 t3 a ha)
  --> t : ∀ a ∈ range 9, (I a = 0 ∨ rho (I a) + h ≤ R a) ∧ R a + h < rho (J a) ∧ J a ≤ 32768 ∧ J a ≤ I a + 2 * 2 ^ L a
  have r a (ha:a∈range 9):rho (I a)≤ ‖p-RC a‖∧‖p-RC a‖<rho (J a):=by
    have e:R a=‖c-RC a‖:=by simp [R,V,C,XT,hc,RC,EuclideanSpace.norm_eq,sum_range_succ,Fin.sum_univ_three]
    have n:=abs_le.1 (abs_norm_sub_norm_le (p-RC a) (c-RC a))
    --> n : -‖p - RC a - (c - RC a)‖ ≤ ‖p - RC a‖ - ‖c - RC a‖ ∧ ‖p - RC a‖ - ‖c - RC a‖ ≤ ‖p - RC a - (c - RC a)‖
    rw [sub_sub_sub_cancel_right] at n
    --> n : -‖p - c‖ ≤ ‖p - RC a‖ - ‖c - RC a‖ ∧ ‖p - RC a‖ - ‖c - RC a‖ ≤ ‖p - c‖
    obtain ⟨u,v,-⟩:=t a ha
    --> u : I a = 0 ∨ rho (I a) + h ≤ R a;  v : R a + h < rho (J a)
    refine ⟨?_,by linarith only [n.2,e,v,hd]⟩
    --> ⊢ rho (I a) ≤ ‖p - RC a‖
    rcases u with u|u
    --> u : I a = 0
    · rw [u];/-> ⊢ rho 0 ≤ ‖p - RC a‖ -/ simp [rho]
    --> u : rho (I a) + h ≤ R a
    · linarith only [n.1,e,u,hd]
  have q k a (ha:a∈range 9):Q a k≤ qF k a ‖p-RC a‖:=qr_b F (mem_range.1 ha) (hp a) (r a ha) (t a ha).2.2 k
  refine good_of (w:=w) (Nat.mod_lt _ (by norm_num)) q ?_ ?_ t1 t2
  --> ⊢ ‖KF p‖ ≤ K
  · have e:KF p=∑ a∈range 9,M a•(c-RC a)+(∑ a∈range 9,M a)•(p-c)+∑ a∈range 9,((mF a ‖p-RC a‖-M a*‖p-RC a‖)/‖p-RC a‖)•(p-RC a):=by
      rw [sum_smul,←sum_add_distrib,←sum_add_distrib]
      --> ⊢ KF p = ∑ x ∈ range 9, (M x • (c - RC x) + M x • (p - c) + ((mF x ‖p - RC x‖ - M x * ‖p - RC x‖) / ‖p - RC x‖) • (p - RC x))
      refine sum_congr rfl fun a _=>?_
      --> a : ℕ;  x✝ : a ∈ range 9
      --> ⊢ (mF a ‖p - RC a‖ / ‖p - RC a‖) • (p - RC a) = M a • (c - RC a) + M a • (p - c) + ((mF a ‖p - RC a‖ - M a * ‖p - RC a‖) / ‖p - RC a‖) • (p - RC a)
      rw [sub_div _ (M a*_),mul_div_cancel_right₀ _ (hp a).ne'];/-> ⊢ … = M a • (c - RC a) + M a • (p - c) + (mF a ‖p - RC a‖ / ‖p - RC a‖ - M a) • (p - RC a) -/ module
    rw [e]
    --> ⊢ ‖∑ a ∈ range 9, M a • (c - RC a) + (∑ a ∈ range 9, M a) • (p - c) + ∑ a ∈ range 9, ((mF a ‖p - RC a‖ - M a * ‖p - RC a‖) / ‖p - RC a‖) • (p - RC a)‖ ≤ K
    refine norm_add₃_le.trans (add_le_add (add_le_add (le_of_eq ?_) ?_) (norm_sum_le_of_le _ fun a ha=>?_))
    --> ⊢ ‖∑ a ∈ range 9, M a • (c - RC a)‖ = √(∑ k ∈ range 3, (∑ a ∈ range 9, M a * V a k) ^ 2)
    · simp [V,C,XT,hc,RC,EuclideanSpace.norm_eq,sum_range (n:=3),Fin.sum_univ_three]
    --> ⊢ ‖(∑ a ∈ range 9, M a) • (p - c)‖ ≤ |∑ a ∈ range 9, M a| * h
    · rw [norm_smul];/-> ⊢ ‖∑ a ∈ range 9, M a‖ * ‖p - c‖ ≤ |∑ a ∈ range 9, M a| * h -/ exact mul_le_mul_of_nonneg_left hd (abs_nonneg _)
    --> a : ℕ;  ha : a ∈ range 9
    --> ⊢ ‖…‖ ≤ max (max (M a * rho (I a)) (M a * rho (J a)) - Q a 2) (-Q a 3 - min (M a * rho (I a)) (M a * rho (J a)))
    rw [ndir (hp a),abs_le']
    --> ⊢ mF a ‖p - RC a‖ - M a * ‖p - RC a‖ ≤ … ∧ -(mF a ‖p - RC a‖ - M a * ‖p - RC a‖) ≤ max (max (M a * rho (I a)) (M a * rho (J a)) - Q a 2) (-Q a 3 - min (M a * rho (I a)) (M a * rho (J a)))
    have u:_≤ mF a _:=q 2 a ha
    --> u : Q a 2 ≤ mF a ‖p - RC a‖
    have v:_≤  -mF a _:=q 3 a ha
    --> v : Q a 3 ≤ -mF a ‖p - RC a‖
    have m:=mb (M a) ⟨(r a ha).1,(r a ha).2.le⟩
    --> m : min (M a * rho (I a)) (M a * rho (J a)) ≤ M a * ‖p - RC a‖ ∧ M a * ‖p - RC a‖ ≤ max (M a * rho (I a)) (M a * rho (J a))
    exact ⟨le_max_of_le_right (by linarith only [v,m.1]),le_max_of_le_left (by linarith only [u,m.2])⟩
  --> ⊢ ∑ a ∈ range 9, sc w a (J a) - se w ≤ SF w p
  refine sub_le_sub_right (sum_le_sum fun a ha=>sum_le_sum fun j hj=>mul_le_mul_of_nonneg_left ?_ (F.2.2.2.1 a (mem_range.1 ha) j (mem_range.1 hj)).2) _
  --> a : ℕ;  ha : a ∈ range 9;  j : ℕ;  hj : j ∈ range 6
  --> ⊢ sk w j (J a) ≤ softCoulomb (1 / √(cw w + cv j)) ‖p - RC a‖
  rw [sk]
  --> ⊢ (if 12000 < J a then 0 else sof (cw w + cv j) (rho (J a) ^ 2)) ≤ softCoulomb (1 / √(cw w + cv j)) ‖p - RC a‖
  split_ifs
  --> h✝ : 12000 < J a  ⊢ 0 ≤ softCoulomb (1 / √(cw w + cv j)) ‖p - RC a‖
  · exact softCoulomb_nonneg (by positivity) _
  --> h✝ : ¬12000 < J a  ⊢ sof (cw w + cv j) (rho (J a) ^ 2) ≤ softCoulomb (1 / √(cw w + cv j)) ‖p - RC a‖
  rw [sof,←softCoulomb_eq_boys]
  --> ⊢ softCoulomb (1 / √(cw w + cv j)) (rho (J a)) ≤ softCoulomb (1 / √(cw w + cv j)) ‖p - RC a‖
  refine mul_le_mul_of_nonneg_left (intervalIntegral.integral_mono (by positivity) (Continuous.intervalIntegrable (by fun_prop) _ _) (Continuous.intervalIntegrable (by fun_prop) _ _) fun t=>?_) (by positivity)
  --> t : ℝ  ⊢ rexp (-t ^ 2 * rho (J a) ^ 2) ≤ rexp (-t ^ 2 * ‖p - RC a‖ ^ 2)
  have:=(r a ha).2.le
  --> this : ‖p - RC a‖ ≤ rho (J a)
  simp only [neg_mul];/-> ⊢ rexp (-(t ^ 2 * rho (J a) ^ 2)) ≤ rexp (-(t ^ 2 * ‖p - RC a‖ ^ 2)) -/ gcongr
def Sg (n x:ℕ)(t:ℝ):=po x≤ t∧t≤ po (x+2^n)
lemma tree_b {p:Space}(hp:∀a,0<‖p-RC a‖)(n):∀x y z,Sg n x (p 0)→ Sg n y (p 1)→ Sg n z (p 2)→ tree n x y z=0→ Good p:=by
  induction n with
  --> ⊢ ∀ (x y z : ℕ), Sg 0 x (p.ofLp 0) → Sg 0 y (p.ofLp 1) → Sg 0 z (p.ofLp 2) → tree 0 x y z = 0 → Good p
  | zero=>intro x y z _ _ _;rw [tree];/-> x y z : ℕ;  a✝² : Sg 0 x (p.ofLp 0);  a✝¹ : Sg 0 y (p.ofLp 1);  a✝ : Sg 0 z (p.ofLp 2)  ⊢ (if 0 = 0 then if po x + po y + po z + rho 99999 > 0 then 1 else 1 else if leaf (x + 2 ^ (0 - 1)) (y + 2 ^ (0 - 1)) (z + 2 ^ (0 - 1)) (2 ^ (0 - 1)) = 1 then 0 else ∑ i ∈ range 2, ∑ j ∈ range 2, ∑ k ∈ range 2, tree (0 - 1) (x + i * 2 ^ (0 - 1)) (y + j * 2 ^ (0 - 1)) (z + k * 2 ^ (0 - 1))) = 0 → Good p -/ simp
  | succ n ih=>
    --> ih : ∀ (x y z : ℕ), Sg n x (p.ofLp 0) → Sg n y (p.ofLp 1) → Sg n z (p.ofLp 2) → tree n x y z = 0 → Good p
    --> ⊢ ∀ (x y z : ℕ), Sg (n + 1) x (p.ofLp 0) → Sg (n + 1) y (p.ofLp 1) → Sg (n + 1) z (p.ofLp 2) → tree (n + 1) x y z = 0 → Good p
    intro x y z a b c
    --> x y z : ℕ;  a : Sg (n + 1) x (p.ofLp 0);  b : Sg (n + 1) y (p.ofLp 1);  c : Sg (n + 1) z (p.ofLp 2)
    rw [tree,if_neg (by omega),Nat.add_sub_cancel]
    --> ⊢ (if leaf (x + 2 ^ n) (y + 2 ^ n) (z + 2 ^ n) (2 ^ n) = 1 then 0 else ∑ i ∈ range 2, ∑ j ∈ range 2, ∑ k ∈ range 2, tree n (x + i * 2 ^ n) (y + j * 2 ^ n) (z + k * 2 ^ n)) = 0 → Good p
    split_ifs with l <;> intro t
    --> l : leaf (x + 2 ^ n) (y + 2 ^ n) (z + 2 ^ n) (2 ^ n) = 1;  t : 0 = 0
    · refine leaf_b F hp ?_ l
      --> ⊢ ‖p - !₂[po (x + 2 ^ n), po (y + 2 ^ n), po (z + 2 ^ n)]‖ ≤ 1.7321 * (↑(2 ^ n) / 4194304)
      have s {x t}(h:Sg (n+1) x t):(t-po (x+2^n))^2≤ ((2:ℝ)^n/4194304)^2:=by
        simp only [Sg,po,pow_succ 2 n] at h ⊢
        --> h : ↑x / 4194304 - 128 ≤ t ∧ t ≤ ↑(x + 2 ^ n * 2) / 4194304 - 128
        --> ⊢ (t - (↑(x + 2 ^ n) / 4194304 - 128)) ^ 2 ≤ (2 ^ n / 4194304) ^ 2
        push_cast at h ⊢
        --> h : ↑x / 4194304 - 128 ≤ t ∧ t ≤ (↑x + 2 ^ n * 2) / 4194304 - 128
        --> ⊢ (t - ((↑x + 2 ^ n) / 4194304 - 128)) ^ 2 ≤ (2 ^ n / 4194304) ^ 2
        apply sq_le_sq' <;> linarith [h.1,h.2]
      apply le_of_sq_le_sq _ (by positivity)
      --> ⊢ ‖p - !₂[po (x + 2 ^ n), po (y + 2 ^ n), po (z + 2 ^ n)]‖ ^ 2 ≤ (1.7321 * (↑(2 ^ n) / 4194304)) ^ 2
      rw [EuclideanSpace.real_norm_sq_eq]
      --> ⊢ ∑ i, (p - !₂[po (x + 2 ^ n), po (y + 2 ^ n), po (z + 2 ^ n)]).ofLp i ^ 2 ≤ (1.7321 * (↑(2 ^ n) / 4194304)) ^ 2
      simp [Fin.sum_univ_three]
      --> ⊢ (p.ofLp 0 - po (x + 2 ^ n)) ^ 2 + (p.ofLp 1 - po (y + 2 ^ n)) ^ 2 + (p.ofLp 2 - po (z + 2 ^ n)) ^ 2 ≤ (1.7321 * (2 ^ n / 4194304)) ^ 2
      nlinarith [s a,s b,s c,sq_nonneg ((2:ℝ)^n)]
    --> l : ¬leaf (x + 2 ^ n) (y + 2 ^ n) (z + 2 ^ n) (2 ^ n) = 1
    --> t : ∑ i ∈ range 2, ∑ j ∈ range 2, ∑ k ∈ range 2, tree n (x + i * 2 ^ n) (y + j * 2 ^ n) (z + k * 2 ^ n) = 0
    have s {x t}(h:Sg (n+1) x t):∃i∈range 2,Sg n (x+i*2^n) t:=by
      rcases le_total t (po (x+2^n)) with c|c
      --> c : t ≤ po (x + 2 ^ n)
      · exact ⟨0,by simp,by simpa using h.1,by simpa using c⟩
      --> c : po (x + 2 ^ n) ≤ t
      · exact ⟨1,by simp,by simpa using c,h.2.trans_eq (by congr 1;/-> ⊢ x + 2 ^ (n + 1) = x + 1 * 2 ^ n + 2 ^ n -/ ring)⟩
    obtain ⟨i,hi,a⟩:=s a
    --> i : ℕ;  hi : i ∈ range 2;  a : Sg n (x + i * 2 ^ n) (p.ofLp 0)
    obtain ⟨j,hj,b⟩:=s b
    --> j : ℕ;  hj : j ∈ range 2;  b : Sg n (y + j * 2 ^ n) (p.ofLp 1)
    obtain ⟨k,hk,c⟩:=s c
    --> k : ℕ;  hk : k ∈ range 2;  c : Sg n (z + k * 2 ^ n) (p.ofLp 2)
    simp only [sum_eq_zero_iff] at t
    --> t : ∀ i ∈ range 2, ∀ i_1 ∈ range 2, ∀ i_2 ∈ range 2, tree n (x + i * 2 ^ n) (y + i_1 * 2 ^ n) (z + i_2 * 2 ^ n) = 0
    exact ih _ _ _ a b c (t i hi j hj k hk)
lemma all_good (p:Space)(h:∀a,p≠RC a)(hR:∀a<9,‖RC a‖≤ 20):Good p:=by
  have hp a:0<‖p-RC a‖:=norm_pos_iff.2 (sub_ne_zero.2 (h a))
  obtain ⟨f,⟨f1,f2⟩,f3⟩:=F.2.2.2
  --> f : ∀ a < 9, ∀ j < 6, 0 < cv j ∧ 0 ≤ cq a j
  --> f3 : (∀ i < 16384, ∀ k < 128, tree 23 (i % 128 * 8388608) (i / 128 * 8388608) (k * 8388608) = 0) ∧ True
  --> f1 : 0 < fh
  --> f2 : ee ≤ ∑ a ∈ range 9, bd 0 a 102 102 - (∑ a ∈ range 9, max (-bd 2 a 102 102) (-bd 3 a 102 102)) ^ 2 / fh / 2 - se 63
  by_cases c:‖p‖<128
  --> c : ‖p‖ < 128
  · have s k:∃i<128,Sg 23 (i*8388608) (p k):=by
      obtain ⟨a,b⟩:=abs_lt.1 ((PiLp.norm_apply_le p k).trans_lt c)
      --> a : -128 < p.ofLp k;  b : p.ofLp k < 128
      have z:0≤ (p k+128)/2:=by linarith
      refine ⟨⌊(p k+128)/2⌋₊,(Nat.floor_lt z).2 (by push_cast;linarith),?_,?_⟩ <;> unfold po <;> push_cast <;> linarith [Nat.floor_le z,Nat.lt_floor_add_one ((p k+128)/2)]
    choose i a b using s
    --> i : Fin 3 → ℕ;  a : ∀ (k : Fin 3), i k < 128;  b : ∀ (k : Fin 3), Sg 23 (i k * 8388608) (p.ofLp k)
    have a0:=a 0;have a1:=a 1
    --> a0 : i 0 < 128;  a1 : i 1 < 128
    have t:=f3.1 (i 0+128*i 1) (by omega) _ (a 2)
    --> t : tree 23 ((i 0 + 128 * i 1) % 128 * 8388608) ((i 0 + 128 * i 1) / 128 * 8388608) (i 2 * 8388608) = 0
    rw [show (i 0+128*i 1)%128=i 0 by omega,show (i 0+128*i 1)/128=i 1 by omega] at t
    --> t : tree 23 (i 0 * 8388608) (i 1 * 8388608) (i 2 * 8388608) = 0
    exact tree_b F hp _ _ _ _ (b 0) (b 1) (b 2) t
  --> c : ¬‖p‖ < 128
  have q k a (ha:a∈range 9):bd k a 102 102≤ qF k a ‖p-RC a‖:=bd_b F ⟨by norm_num,by linarith [hR a (mem_range.1 ha),norm_sub_norm_le p (RC a)],by norm_num⟩ (mem_range.1 ha) (hp a) k
  rw [sub_eq_add_neg _ (se 63)] at f2
  --> f2 : ee ≤ … + -se 63
  refine good_of (w:=63) (by norm_num) q (norm_sum_le_of_le _ fun a ha=>?_) ?_ f1 f2
  --> a : ℕ;  ha : a ∈ range 9
  --> ⊢ ‖(mF a ‖p - RC a‖ / ‖p - RC a‖) • (p - RC a)‖ ≤ max (-bd 2 a 102 102) (-bd 3 a 102 102)
  · rw [ndir (hp a),abs_le']
    --> ⊢ mF a ‖p - RC a‖ ≤ … ∧ -mF a ‖p - RC a‖ ≤ max (-bd 2 a 102 102) (-bd 3 a 102 102)
    exact ⟨le_max_of_le_right (le_neg.1 (q 3 a ha)),le_max_of_le_left (neg_le_neg (q 2 a ha))⟩
  --> ⊢ -se 63 ≤ SF 63 p
  rw [←zero_sub]
  --> ⊢ 0 - se 63 ≤ SF 63 p
  exact sub_le_sub_right (sum_nonneg fun a ha=>sum_nonneg fun j hj=>mul_nonneg (f a (mem_range.1 ha) j (mem_range.1 hj)).2 (softCoulomb_nonneg (by positivity) _)) _
end
end
end

-- Module Lo
def Lo.Facts : Prop :=
  (∀ «a» : ℕ, «a» < (9 : ℕ) → ((Real.sqrt (∑ «k» ∈ Finset.range (3 : ℕ), ((Numerics.«XX» «a» «k») ^ (2 : ℕ)))) ≤ (20 : ℝ))) ∧
  ((((Numerics.«enuc» - (Numerics.«eJ» / (2 : ℝ))) - ((2 : ℝ) * Numerics.«eP»))) < (0 : ℝ)) ∧
  True
section
section
open QM Numerics Finset Real
lemma lower (F:Ce.Facts)(G:Lo.Facts):16*ee+enuc-eJ/2-2*eP≤ quantity:=by
  have hb i (h:i<8):0<bs i:=by linarith [(F.1 i h).1]
  have hg i (h:i<8):0<bg i:=by linarith [(F.1 i h).2]
  have hz a h:=(F.2.1 a h).1
  --> hz : ∀ a < 9, 0 < ze a
  have sw w:Weight (SF w):=by unfold SF;/-> ⊢ Weight fun x => ∑ a ∈ range 9, ∑ j ∈ range 6, cq a j * softCoulomb (1 / √(cw w + cv j)) ‖x - RC a‖ - se w -/ fun_prop
  have ex n:∃S:Space→ ℝ,Weight S∧∀x,(∀w≤ n,SF w x≤ S x)∧∃w≤ n,S x=SF w x:=by
    induction n with
    --> ⊢ ∃ S, Weight S ∧ ∀ (x : Space), (∀ w ≤ 0, SF w x ≤ S x) ∧ ∃ w ≤ 0, S x = SF w x
    | zero=>exact ⟨SF 0,sw 0,by simp⟩
    | succ n ih=>
      --> ih : ∃ S, Weight S ∧ ∀ (x : Space), (∀ w ≤ n, SF w x ≤ S x) ∧ ∃ w ≤ n, S x = SF w x
      --> ⊢ ∃ S, Weight S ∧ ∀ (x : Space), (∀ w ≤ n + 1, SF w x ≤ S x) ∧ ∃ w ≤ n + 1, S x = SF w x
      obtain ⟨S,a,b⟩:=ih
      --> S : Space → ℝ;  a : Weight S;  b : ∀ (x : Space), (∀ w ≤ n, SF w x ≤ S x) ∧ ∃ w ≤ n, S x = SF w x
      refine ⟨fun x=>max (S x) (SF (n+1) x),?_,fun x=>?_⟩
      --> ⊢ Weight fun x => max (S x) (SF (n + 1) x)
      · have e (a b:ℝ):max a b=(a+b+|a-b|)/2:=by grind
        have:=sw (n+1)
        --> this : Weight (SF (n + 1))
        simp only [e];/-> ⊢ Weight fun x => (S x + SF (n + 1) x + |S x - SF (n + 1) x|) / 2 -/ fun_prop
      --> x : Space
      --> ⊢ (∀ w ≤ n + 1, SF w x ≤ (fun x => max (S x) (SF (n + 1) x)) x) ∧ ∃ w ≤ n + 1, (fun x => max (S x) (SF (n + 1) x)) x = SF w x
      obtain ⟨c,w,d,e⟩:=b x
      --> c : ∀ w ≤ n, SF w x ≤ S x;  w : ℕ;  d : w ≤ n;  e : S x = SF w x
      refine ⟨fun w h=>?_,?_⟩
      --> d : w✝ ≤ n;  e : S x = SF w✝ x;  h : w ≤ n + 1  ⊢ SF w x ≤ (fun x => max (S x) (SF (n + 1) x)) x
      · rcases Nat.of_le_succ h with h|rfl
        --> h : w ≤ n
        exacts [le_max_of_le_left (c w h),le_max_right _ _]
      --> ⊢ ∃ w ≤ n + 1, (fun x => max (S x) (SF (n + 1) x)) x = SF w x
      rcases max_choice (S x) (SF (n+1) x) with h|h
      --> h : max (S x) (SF (n + 1) x) = S x
      exacts [⟨w,by omega,h.trans e⟩,⟨_,le_rfl,h⟩]
  obtain ⟨S,s1,s2⟩:=ex 63
  --> S : Space → ℝ;  s1 : Weight S;  s2 : ∀ (x : Space), (∀ w ≤ 63, SF w x ≤ S x) ∧ ∃ w ≤ 63, S x = SF w x
  obtain ⟨V,hV,eV⟩:∃V:Space→ ℝ,Weight V∧∀x,V x=S x-∑ a∈range 9,ZZ a/‖x-RC a‖:=⟨fun x=>S x-∑ a∈range 9,ZZ a/‖x-RC a‖,by fun_prop,fun _=>rfl⟩
  have ob u:=one_body (u:=u) (e:=ee) hb hg hz hV fun x hx=>by
    --> u : Space → ℝ;  x : Space;  hx : ∀ (a : ℕ), x ≠ RC a
    --> ⊢ 0 < hF x ∧ ee ≤ LF x + V x + ∑ a ∈ range 9, ZZ a / ‖x - RC a‖
    obtain ⟨a,w,b,c⟩:=all_good F x hx fun a h=>by simpa [RC,EuclideanSpace.norm_eq,sum_range_succ,Fin.sum_univ_three] using G.1 a h
    --> a : 0 < hF x;  w : ℕ;  b : w < 64;  c : ee ≤ LF x + SF w x
    exact ⟨a,by linarith [eV x,(s2 x).1 w (by omega)]⟩
  --> ob : ∀ (u : Space → ℝ), Test u → ee * ∫ (x : Space), u x ^ 2 ≤ form₁ V u u + ∑ a ∈ range 9, 3 * ze a ^ 5 / (8 * π) * (∫ (x : Space), oF a x * u x) ^ 2
  have R:=regular_molecule 16 8 nuclei
  --> R : Regular (molecule 16 8 nuclei)
  refine R.le_groundEnergy_iff_states.2 fun ψ ⟨a,b,P,N⟩=>?_
  --> ψ : (Fin 16 → Space) → ℝ;  x✝ : (molecule 16 8 nuclei).IsState ψ;  a : ContDiff ℝ (↑⊤) ψ
  --> b : HasCompactSupport ψ;  P : (molecule 16 8 nuclei).Allowed ψ
  --> N : ∫ (x : Fin 16 → Space), ψ x ^ 2 = 1
  --> ⊢ 16 * ee + enuc - eJ / 2 - 2 * eP ≤ (molecule 16 8 nuclei).energy ψ
  have T:Test ψ:=⟨a,b⟩
  have f s:=filling_squares (f:=oF) (t:=range 9) s (by norm_num:8≤ 16) P T hV (fun a h=>by have:=hz a (mem_range.1 h);exact (s_trial hb a).rapid.slow_mul (by fun_prop (disch:=positivity))) (fun a h=>by have:=hz a (mem_range.1 h);positivity) ob
  --> f : ∀ (s : ℕ), (↑(spinCount 16 8 s) * ee - ∑ a ∈ range 9, 3 * ze a ^ 5 / (8 * π) * ∫ (y : Space), oF a y ^ 2) * ∫ (x : Config 16), ψ x ^ 2 ≤ ∑ i with spin 8 i = s, ((∫ (x : Config 16), gradSqOf i ψ x) / 2 + ∫ (x : Config 16), V (x i) * ψ x ^ 2)
  have t:=add_spins (f 0) (f 1)
  --> t : ((↑(spinCount 16 8 0) * ee - ∑ a ∈ range 9, 3 * ze a ^ 5 / (8 * π) * ∫ (y : Space), oF a y ^ 2) * ∫ (x : Config 16), ψ x ^ 2) + (↑(spinCount 16 8 1) * ee - ∑ a ∈ range 9, 3 * ze a ^ 5 / (8 * π) * ∫ (y : Space), oF a y ^ 2) * ∫ (x : Config 16), ψ x ^ 2 ≤ ∑ i, ((∫ (x : Config 16), gradSqOf i ψ x) / 2 + ∫ (x : Config 16), V (x i) * ψ x ^ 2)
  have e:∑ a∈range 9,3*ze a^5/(8*π)*∫ y,oF a y^2=eP:=sum_congr rfl fun a h=>by rw [o_norm hb a (hz a (mem_range.1 h))]
  rw [e,N,sum_add_distrib] at t
  --> t : (↑(spinCount 16 8 0) * ee - eP) * 1 + (↑(spinCount 16 8 1) * ee - eP) * 1 ≤ ∑ x, (∫ (x_1 : Config 16), gradSqOf x ψ x_1) / 2 + ∑ x, ∫ (x_1 : Config 16), V (x_1 x) * ψ x_1 ^ 2
  norm_num [spinCount] at t
  --> t : 8 * ee - eP + (8 * ee - eP) ≤ …
  have W:=R.weight
  --> W : Weight (molecule 16 8 nuclei).potential
  have m:∫ x,(∑ i,V (x i)*ψ x^2+(enuc-eJ/2)*ψ x^2)≤ ∫ x,(molecule 16 8 nuclei).potential x*ψ x^2:=by
    refine integral_mono_ae (by fun_prop) (by fun_prop) ?_
    --> ⊢ (fun x => …) ≤ᵐ[volume] fun x => …
    filter_upwards [ae_distinct] with x hx
    --> x : Fin 16 → Space;  hx : ∀ (i j : Fin 16), i ≠ j → x i ≠ x j
    --> ⊢ ∑ i, V (x i) * ψ x ^ 2 + (enuc - eJ / 2) * ψ x ^ 2 ≤ (molecule 16 8 nuclei).potential x * ψ x ^ 2
    rw [←sum_mul,←add_mul]
    --> ⊢ (∑ i, V (x i) + (enuc - eJ / 2)) * ψ x ^ 2 ≤ (molecule 16 8 nuclei).potential x * ψ x ^ 2
    refine mul_le_mul_of_nonneg_right ?_ (sq_nonneg _)
    --> ⊢ ∑ i, V (x i) + (enuc - eJ / 2) ≤ (molecule 16 8 nuclei).potential x
    choose w w1 w2 using fun i=>(s2 (x i)).2
    --> w : Fin 16 → ℕ;  w1 : ∀ (i : Fin 16), w i ≤ 63;  w2 : ∀ (i : Fin 16), S (x i) = SF (w i) (x i)
    have o:=(onsager_clouds x (w:=fun i=>cw (w i)) (fun i=>F.2.2.1 _ (Nat.lt_succ_of_le (w1 i))) (range 9×ˢrange 6) (fun a=>cq a.1 a.2) (fun a=>RC a.1) (v:=fun a=>cv a.2) (fun a h=>(F.2.2.2.1 0 (by norm_num) _ (mem_range.1 (mem_product.1 h).2)).1)).trans (sum_le_sum fun i _=>sum_le_sum fun j h=>softCoulomb_le _ (norm_pos_iff.2 (sub_ne_zero.2 (hx i j (mem_Iio.1 h).ne'))))
    --> o : ∑ i, (∑ a ∈ range 9 ×ˢ range 6, cq a.1 a.2 * softCoulomb (1 / √(cw (w i) + cv a.2)) ‖x i - RC a.1‖ - 1 / √(2 * π * cw (w i))) - (∑ a ∈ range 9 ×ˢ range 6, ∑ b ∈ range 9 ×ˢ range 6, cq a.1 a.2 * softCoulomb (1 / √(cv a.2 + cv b.2)) ‖RC a.1 - RC b.1‖ * cq b.1 b.2) / 2 ≤ ∑ i, ∑ i_1 < i, 1 / ‖x i - x i_1‖
    have n a b:‖RC a-RC b‖^2=∑ k∈range 3,(XX a k-XX b k)^2:=by simp [EuclideanSpace.real_norm_sq_eq,RC,sum_range_succ,Fin.sum_univ_three]
    have z (y:Space):∑ a∈range 9,ZZ a/‖y-RC a‖=∑ a∈range 7,ZZ a/‖y-!₂[XX a 0,XX a 1,XX a 2]‖:=by
      rw [sum_range_succ,sum_range_succ,show ZZ 7=0 by simp [ZZ],show ZZ 8=0 by simp [ZZ]];/-> ⊢ ∑ x ∈ range 7, ZZ x / ‖y - RC x‖ + 0 / ‖y - RC 7‖ + 0 / ‖y - RC 8‖ = … -/ simp [RC]
    simp only [sum_product,eV,w2,SF,se,z,molecule,coulomb,nuc_eq,sum_nucleiOf,nuclearRepulsion_nucleiOf,enuc,eJ,sof,softCoulomb_eq_boys,n,sum_sub_distrib] at o ⊢
    linarith only [o]
  rw [integral_add (by fun_prop) (by fun_prop),integral_finset_sum _ fun _ _=>by fun_prop,integral_const_mul,N] at m
  --> m : (∑ i, ∫ (a : Fin 16 → Space), V (a i) * ψ a ^ 2) + (enuc - eJ / 2) * 1 ≤ …
  rw [QM.energy_eq W T.trial]
  --> ⊢ 16 * ee + enuc - eJ / 2 - 2 * eP ≤ ∑ i, (∫ (x : Config 16), gradSqOf i ψ x) / (2 * (molecule 16 8 nuclei).mass i) + ∫ (x : Fin 16 → Space), (molecule 16 8 nuclei).potential x * ψ x ^ 2
  simp only [show ∀i,(molecule 16 8 nuclei).mass i=1 from fun _=>rfl,mul_one]
  --> ⊢ 16 * ee + enuc - eJ / 2 - 2 * eP ≤ ∑ x, (∫ (x_1 : Config 16), gradSqOf x ψ x_1) / 2 + …
  linarith only [t,m]
end
end

-- Module Up
def Up.Facts : Prop :=
  (∀ «p» : ℕ, «p» < Numerics.«NB» → ((0 : ℝ) < (Numerics.«ba» «p»))) ∧
  (∀ «i» : ℕ, «i» < (8 : ℕ) → ((0 : ℝ) < (Numerics.«uW» «i» «i»))) ∧
  True
section
section
open QM Numerics Finset Real
noncomputable section
def bX (p:ℕ):Space:=.toLp 2 fun k=>bx p k
def bF (p:ℕ):=gto (ba p) (bX p) 0
lemma tri (f:ℕ→ℕ→ℝ)(n):∑ p∈range n,∑ q∈range n,f p q=∑ p∈range n,∑ q∈range (p+1),uw p q*(f p q+f q p):=by
  induction n with
  --> ⊢ ∑ p ∈ range 0, ∑ q ∈ range 0, f p q = ∑ p ∈ range 0, ∑ q ∈ range (p + 1), uw p q * (f p q + f q p)
  | zero=>simp
  | succ n ih=>
    --> ih : ∑ p ∈ range n, ∑ q ∈ range n, f p q = ∑ p ∈ range n, ∑ q ∈ range (p + 1), uw p q * (f p q + f q p)
    --> ⊢ ∑ p ∈ range (n + 1), ∑ q ∈ range (n + 1), f p q = ∑ p ∈ range (n + 1), …
    rw [sum_range_succ,sum_range_succ (fun p=>∑ q∈range (p+1),_),←ih]
    --> ⊢ ∑ x ∈ range n, ∑ q ∈ range (n + 1), f x q + ∑ q ∈ range (n + 1), f n q = ∑ p ∈ range n, ∑ q ∈ range n, f p q + ∑ q ∈ range (n + 1), uw n q * (f n q + f q n)
    have:∑ q∈range n,uw n q*(f n q+f q n)=∑ q∈range n,(f n q+f q n):=sum_congr rfl fun q h=>by simp [uw,(mem_range.1 h).ne']
    simp only [sum_range_succ,this,sum_add_distrib];simp [uw];/-> ⊢ ∑ x ∈ range n, ∑ q ∈ range n, f x q + ∑ x ∈ range n, f x n + (∑ q ∈ range n, f n q + f n n) = ∑ x ∈ range n, ∑ q ∈ range n, f x q + (∑ q ∈ range n, f n q + ∑ x ∈ range n, f x n + 2⁻¹ * (f n n + f n n)) -/ ring
lemma hs0 (p q f):hermiteSum (ba p) (bX p) 0 (ba q) (bX q) 0 f=uK p q*f 0:=by
  have e a b c:qm_expansion 0 0 0 a b c=1:=by rw [qm_expansion];/-> ⊢ (if 0 + 0 < 0 then 0 else if 0 > 0 then (if 0 = 0 then 0 else a * qm_expansion (0 - 1) 0 (0 - 1) a b c) + b * qm_expansion (0 - 1) 0 0 a b c + ↑(0 + 1) * qm_expansion (0 - 1) 0 (0 + 1) a b c else if 0 > 0 then (if 0 = 0 then 0 else a * qm_expansion 0 (0 - 1) (0 - 1) a b c) + c * qm_expansion 0 (0 - 1) 0 a b c + ↑(0 + 1) * qm_expansion 0 (0 - 1) (0 + 1) a b c else 1) = 1 -/ simp
  have z:(![0,0,0]:Fin 3→ℕ)=0:=by decide
  simp [hermiteSum,qm_product,e,z,uK,prod_range_succ,bX,mul_assoc]
lemma hc0 (p X):hermiteCoulomb 0 p 0 X=boys 0 (p*∑ k,X k^2):=by
  have e x:qm_gauss_coefficient 0 0 x=1:=by rw [qm_gauss_coefficient];simp
  simp [hermiteCoulomb_eq_sum,e,EuclideanSpace.real_norm_sq_eq,Fin.sum_univ_three,qm_boys_down]
lemma upper (F:Up.Facts):quantity≤uE:=by
  have hb p (h:p<NB):Trial (bF p):=by have:=F.1 p h;unfold bF;/-> this : 0 < ba p  ⊢ Trial (gto (ba p) (bX p) 0) -/ fun_prop (disch:=assumption)
  have ps {p q}(a:p∈range NB)(b:q∈range NB):=add_pos (F.1 p (mem_range.1 a)) (F.1 q (mem_range.1 b))
  --> ps : ∀ {p q : ℕ}, p ∈ range NB → q ∈ range NB → 0 < ba p + ba q
  have o:Orbitals 8 (combine NB bF uU):=orbitals_of_gramSchmidt hb uS bc uW (fun p a q b=>by rw [uS,prod_range];exact gto_overlap (add_pos (F.1 p a) (F.1 q b))) (fun j _ i _=>by rw [uW];try simp only [sum_attach (range i) fun k=>uW k j*uW k i/uW k k,←sum_range fun k=>uW k j*uW k i/uW k k]) (fun i p=>by rw [uU];try simp only [sum_attach (range i) fun k=>uW k i/√(uW k k)*uU k p,←sum_range fun k=>uW k i/√(uW k k)*uU k p]) F.2.1
  obtain ⟨a,b,c⟩:=occupy_spec (N:=16) o o rfl
  --> a : Trial (occupy 16 8 (combine NB bF uU) (combine NB bF uU))
  --> b : Pauli 8 (occupy 16 8 (combine NB bF uU) (combine NB bF uU))
  --> c : ∫ (x : Config 16), occupy 16 8 (combine NB bF uU) (combine NB bF uU) x ^ 2 = 1
  refine (regular_molecule 16 8 nuclei).groundEnergy_le ((smoothable_pauli 8).admits a b) (by rw [c];simp) (le_of_eq ?_)
  --> ⊢ (molecule 16 8 nuclei).energy (occupy 16 8 (combine NB bF uU) (combine NB bF uU)) = uE * ∫ (x : Config 16), occupy 16 8 (combine NB bF uU) (combine NB bF uU) x ^ 2
  rw [c,mul_one,←form_self,(elements_molecule 16 8 nuclei).density (P:=uP) (Q:=uP) hb o o rfl (fun _ _=>rfl) (fun _ _=>rfl),uE,nuc_eq,nuclearRepulsion_nucleiOf]
  refine congrArg₂ _ (congrArg₂ _ rfl (sum_congr rfl fun p hp=>sum_congr rfl fun q hq=>congrArg _ ?_)) (congrArg (·/2) ?_)
  --> p : ℕ;  hp : p ∈ range NB;  q : ℕ;  hq : q ∈ range NB
  --> ⊢ form₁ (fun y => -(List.map (fun n => n.1 / ‖y - n.2‖) (nucleiOf 7 ZZ XX)).sum) (bF p) (bF q) = uH p q
  · have:=hb p (mem_range.1 hp);have:=hb q (mem_range.1 hq)
    --> this✝ : Trial (bF p);  this : Trial (bF q)
    simp only [sum_nucleiOf]
    --> ⊢ form₁ (fun y => -∑ x ∈ range 7, ZZ x / ‖y - !₂[XX x 0, XX x 1, XX x 2]‖) (bF p) (bF q) = uH p q
    rw [form₁_eq (by fun_prop) ‹_› ‹_›,uH,sub_eq_add_neg]
    refine congrArg₂ _ ?_ ?_
    --> ⊢ ∑ k, (∫ (x : Space), pd (unit k) (bF p) x * pd (unit k) (bF q) x) / 2 = ∑ k ∈ range 3, (∏ j ∈ range 3, if j = k then qm_slopes (ba p) (bx p j) 0 (ba q) (bx q j) 0 else qm_overlap (ba p) (bx p j) 0 (ba q) (bx q j) 0) / 2
    · simp only [bF,gto_slopes (ps hp hq),sum_range,prod_range,Fin.val_inj];/-> ⊢ ∑ x, (∏ x_1, if x_1 = x then qm_slopes (ba p) ((bX p).ofLp x_1) (0 x_1) (ba q) ((bX q).ofLp x_1) (0 x_1) else qm_overlap (ba p) ((bX p).ofLp x_1) (0 x_1) (ba q) ((bX q).ofLp x_1) (0 x_1)) / 2 = ∑ x, (∏ x_1, if x_1 = x then qm_slopes (ba p) (bx p ↑x_1) 0 (ba q) (bx q ↑x_1) 0 else qm_overlap (ba p) (bx p ↑x_1) 0 (ba q) (bx q ↑x_1) 0) / 2 -/ rfl
    --> ⊢ ∫ (x : Space), (-∑ x_1 ∈ range 7, ZZ x_1 / ‖x - !₂[XX x_1 0, XX x_1 1, XX x_1 2]‖) * (bF p x * bF q x) = -∑ a ∈ range 7, ZZ a * (2 * π / (ba p + ba q) * (uK p q * boys 0 ((ba p + ba q) * ∑ k ∈ range 3, (uC p q k - XX a k) ^ 2)))
    simp only [neg_mul,integral_neg,sum_mul]
    --> ⊢ -∫ (a : Space), ∑ i ∈ range 7, ZZ i / ‖a - !₂[XX i 0, XX i 1, XX i 2]‖ * (bF p a * bF q a) = …
    rw [integral_finset_sum _ fun _ _=>by fun_prop]
    --> ⊢ -∑ i ∈ range 7, ∫ (a : Space), … = …
    refine congrArg _ (sum_congr rfl fun a _=>?_)
    --> a : ℕ;  x✝ : a ∈ range 7
    --> ⊢ ∫ (a_1 : Space), ZZ a / ‖a_1 - !₂[XX a 0, XX a 1, XX a 2]‖ * (bF p a_1 * bF q a_1) = …
    simp only [div_eq_mul_one_div (ZZ a),mul_assoc (ZZ a),integral_const_mul,bF,gto_coulomb (ps hp hq),hs0,hc0]
    --> ⊢ ZZ a * (2 * π / (ba p + ba q) * (uK p q * boys 0 ((ba p + ba q) * ∑ x, (productCentre (ba p) (bX p) (ba q) (bX q) - !₂[XX a 0, XX a 1, XX a 2]).ofLp x ^ 2))) = …
    simp [productCentre,uC,bX,Fin.sum_univ_three,sum_range_succ]
  --> ⊢ ∑ p ∈ range NB, ∑ q ∈ range NB, ∑ r ∈ range NB, ∑ s ∈ range NB, ((uP p q + uP p q) * (uP r s + uP r s) - uP p s * uP q r - uP p s * uP q r) * ∫ (y : Space) (z : Space), (bF p * bF q) y * (bF r * bF s) z / ‖y - z‖ = ∑ p ∈ range NB, ∑ q ∈ range (p + 1), uw p q * ∑ r ∈ range NB, ∑ s ∈ range (r + 1), uw r s * ((16 * uP p q * uP r s - 4 * (uP p s * uP q r + uP p r * uP q s)) * uG p q r s)
  have le {p q}(a:p∈range NB)(b:q∈range (p+1)):q∈range NB:=by simp only [mem_range] at a b ⊢;/-> a : p < NB;  b : q < p + 1  ⊢ q < NB -/ omega
  rw [tri]
  --> ⊢ ∑ p ∈ range NB, ∑ q ∈ range (p + 1), uw p q * ((∑ r ∈ range NB, …) + ∑ r ∈ range NB, ∑ s ∈ range NB, ((uP q p + uP q p) * (uP r s + uP r s) - uP q s * uP p r - uP q s * uP p r) * ∫ (y : Space) (z : Space), (bF q * bF p) y * (bF r * bF s) z / ‖y - z‖) = …
  refine sum_congr rfl fun p hp=>sum_congr rfl fun q hq=>congrArg _ ?_
  --> p : ℕ;  hp : p ∈ range NB;  q : ℕ;  hq : q ∈ range (p + 1)  ⊢ (long)
  simp only [←sum_add_distrib]
  --> ⊢ ∑ x ∈ range NB, ∑ x_1 ∈ range NB, ((((uP p q + uP p q) * (uP x x_1 + uP x x_1) - uP p x_1 * uP q x - uP p x_1 * uP q x) * ∫ (y : Space) (z : Space), (bF p * bF q) y * (bF x * bF x_1) z / ‖y - z‖) + ((uP q p + uP q p) * (uP x x_1 + uP x x_1) - uP q x_1 * uP p x - uP q x_1 * uP p x) * ∫ (y : Space) (z : Space), (bF q * bF p) y * (bF x * bF x_1) z / ‖y - z‖) = …
  rw [tri]
  refine sum_congr rfl fun r hr=>sum_congr rfl fun s hs=>congrArg _ ?_
  --> r : ℕ;  hr : r ∈ range NB;  s : ℕ;  hs : s ∈ range (r + 1)  ⊢ (long)
  have sy p q:uP p q=uP q p:=by simp only [uP,mul_comm]
  have g:∫ x,∫ y,(bF p*bF q) x*(bF r*bF s) y/‖x-y‖=uG p q r s:=by
    simp only [Pi.mul_apply,bF,gto_repulsion (ps hp (le hp hq)) (ps hr (le hr hs)),hs0,add_zero,hc0]
    --> ⊢ 2 * π ^ 2 * √(π / (ba p + ba q + (ba r + ba s))) / ((ba p + ba q) * (ba r + ba s)) * (uK p q * (uK r s * ((-1) ^ (0 0 + 0 1 + 0 2) * boys 0 ((ba p + ba q) * (ba r + ba s) / (ba p + ba q + (ba r + ba s)) * ∑ x, (productCentre (ba p) (bX p) (ba q) (bX q) - productCentre (ba r) (bX r) (ba s) (bX s)).ofLp x ^ 2)))) = uG p q r s
    simp [uG,productCentre,uC,bX,sum_range]
  rw [mul_comm (bF q),mul_comm (bF s),g,sy q p,sy s r];/-> ⊢ ((uP p q + uP p q) * (uP r s + uP r s) - uP p s * uP q r - uP p s * uP q r) * uG p q r s + ((uP p q + uP p q) * (uP r s + uP r s) - uP q s * uP p r - uP q s * uP p r) * uG p q r s + (((uP p q + uP p q) * (uP r s + uP r s) - uP p r * uP q s - uP p r * uP q s) * uG p q r s + ((uP p q + uP p q) * (uP r s + uP r s) - uP q r * uP p s - uP q r * uP p s) * uG p q r s) = … * uG p q r s -/ ring
end
end
end

-- Module Main
def Main.Facts : Prop :=
  ((-(67.4555 : ℝ)) ≤ (((((16 : ℝ) * Numerics.«ee») + Numerics.«enuc») - (Numerics.«eJ» / (2 : ℝ))) - ((2 : ℝ) * Numerics.«eP»))) ∧
  (Numerics.«uE» < (-(49.0419 : ℝ))) ∧
  True
theorem Facts.Ce (h : _root_.Facts) : Ce.Facts :=
  ⟨h.1, h.2.1, h.2.2.1, h.2.2.2.1, h.2.2.2.2.1, h.2.2.2.2.2.1, trivial⟩
theorem Facts.Lo (h : _root_.Facts) : Lo.Facts :=
  ⟨h.2.2.2.2.2.2.1, h.2.2.2.2.2.2.2.1, trivial⟩
theorem Facts.Up (h : _root_.Facts) : Up.Facts :=
  ⟨h.2.2.2.2.2.2.2.2.1, h.2.2.2.2.2.2.2.2.2.1, trivial⟩
theorem Facts.Main (h : _root_.Facts) : Main.Facts :=
  ⟨h.2.2.2.2.2.2.2.2.2.2.1, h.2.2.2.2.2.2.2.2.2.2.2.1, trivial⟩
section
theorem main : Facts → Claim (-67.4555) ∧ ¬Claim (-49.0419) := fun h =>
  ⟨le_trans h.Main.1 (lower h.Ce h.Lo), not_le.2 ((upper h.Up).trans_lt h.Main.2.1)⟩
end
```
